# C₄H₇BO in a plasma: bounds proved in Lean

## Problem

I want rigorous lower and upper bounds on the ground-state energy of the molecule C₄H₇BO (SMILES B=C(O)C(=C)C) in a plasma, in hartree. Between every two charges, 1/r becomes exp(−μr)/r, as in Debye's theory, with μ = 0.25 per bohr. Otherwise the Hamiltonian is the nonrelativistic Coulomb one, with fixed point nuclei, and the energy includes their repulsion. The Lean file below gives their positions in bohr.

## Result

The exact value is between -280.3062 and -219.7415. The bounds differ by 22% of the size of the lower one.

## The claim in Lean 4

```lean
import Mathlib

open MeasureTheory

abbrev Space := EuclideanSpace ℝ (Fin 3)

/-- `N` quantum particles: their masses, their potential energy, and a condition on their wave function. -/
structure Particles (N : ℕ) where
  mass : Fin N → ℝ
  potential : (Fin N → Space) → ℝ
  Allowed : ((Fin N → Space) → ℝ) → Prop

def Particles.IsState {N : ℕ} (S : Particles N) (ψ : (Fin N → Space) → ℝ) : Prop :=
  ContDiff ℝ (⊤ : ℕ∞) ψ ∧ HasCompactSupport ψ ∧ S.Allowed ψ ∧ ∫ x, ψ x ^ 2 = 1

noncomputable def kinetic {N : ℕ} (mass : Fin N → ℝ) (ψ : (Fin N → Space) → ℝ)
    (x : Fin N → Space) : ℝ :=
  ∑ i, ∑ k, fderiv ℝ ψ x (Pi.single i (EuclideanSpace.single k 1)) ^ 2 / (2 * mass i)

noncomputable def Particles.energy {N : ℕ} (S : Particles N) (ψ : (Fin N → Space) → ℝ) : ℝ :=
  ∫ x, (kinetic S.mass ψ x + S.potential x * ψ x ^ 2)

noncomputable def Particles.groundEnergy {N : ℕ} (S : Particles N) : ℝ :=
  sInf (S.energy '' {ψ | S.IsState ψ})

/-- The Pauli principle for electrons, of which the first `up` have spin up and the rest spin down. -/
def Pauli {N : ℕ} (up : ℕ) (ψ : (Fin N → Space) → ℝ) : Prop :=
  ∀ i j : Fin N, i ≠ j → (i.val < up ↔ j.val < up) → ∀ x, ψ (x ∘ Equiv.swap i j) = -ψ x

/-- The Coulomb energy of electrons at `x`, among nuclei given as (charge, position). -/
noncomputable def coulomb {N : ℕ} (nuclei : List (ℝ × Space)) (x : Fin N → Space) : ℝ :=
  ∑ i, ((∑ j ∈ Finset.Iio i, 1 / ‖x i - x j‖) - (nuclei.map fun n => n.1 / ‖x i - n.2‖).sum)

/-- The Coulomb repulsion of the nuclei, with each pair counted once. -/
noncomputable def nuclearRepulsion : List (ℝ × Space) → ℝ
  | [] => 0
  | n :: rest => (rest.map fun m => n.1 * m.1 / ‖n.2 - m.2‖).sum + nuclearRepulsion rest

/-- `N` electrons, `up` of them with spin up, among fixed nuclei. -/
noncomputable def molecule (N up : ℕ) (nuclei : List (ℝ × Space)) : Particles N where
  mass _ := 1
  potential x := coulomb nuclei x + nuclearRepulsion nuclei
  Allowed := Pauli up

/-- The same particles, with a further condition on their wave function. -/
def Particles.restrict {N : ℕ} (S : Particles N) (P : ((Fin N → Space) → ℝ) → Prop) : Particles N :=
  { S with Allowed := fun ψ => S.Allowed ψ ∧ P ψ }

/-- The same particles, with `V` added to their potential energy. -/
def Particles.perturb {N : ℕ} (S : Particles N) (V : (Fin N → Space) → ℝ) : Particles N :=
  { S with potential := fun x => S.potential x + V x }

/-- The energy levels, by the min-max principle. They are counted from 0, with multiplicity. -/
noncomputable def Particles.level {N : ℕ} (S : Particles N) (k : ℕ) : ℝ :=
  sInf {E | ∃ ψ : Fin (k + 1) → (Fin N → Space) → ℝ, ∀ c : Fin (k + 1) → ℝ, ∑ a, c a ^ 2 = 1 →
    S.IsState (∑ a, c a • ψ a) ∧ S.energy (∑ a, c a • ψ a) ≤ E}

noncomputable def mean {N : ℕ} (f ψ : (Fin N → Space) → ℝ) : ℝ :=
  ∫ x, f x * ψ x ^ 2

/-- The value of `A` in the ground state, or its least value if there are several: the lower limit of
`A ψ` as the energy of `ψ` tends to the lowest. -/
noncomputable def Particles.groundValue {N : ℕ} (S : Particles N) (A : ((Fin N → Space) → ℝ) → ℝ) : ℝ :=
  sSup {a | ∃ ε > 0, ∀ ψ, S.IsState ψ → S.energy ψ ≤ S.groundEnergy + ε → a ≤ A ψ}

/-- The repulsion of the nuclei, if two unit charges a distance `r` apart have the energy `v r`. -/
noncomputable def screenedRepulsion (v : ℝ → ℝ) : List (ℝ × Space) → ℝ
  | [] => 0
  | n :: rest => (rest.map fun m => n.1 * m.1 * v ‖n.2 - m.2‖).sum + screenedRepulsion v rest

/-- `molecule`, with `v r` in place of every `1 / r`. -/
noncomputable def screened (v : ℝ → ℝ) (N up : ℕ) (nuclei : List (ℝ × Space)) : Particles N where
  mass _ := 1
  potential x := screenedRepulsion v nuclei +
    ∑ i, ((∑ j ∈ Finset.Iio i, v ‖x i - x j‖) - (nuclei.map fun n => n.1 * v ‖x i - n.2‖).sum)
  Allowed := Pauli up

noncomputable def nuclei : List (ℝ × Space) :=
  [(5, !₂[0.004, -3.107, 1.935]), (6, !₂[0, -0.494, 1.455]), (8, !₂[-0.004, 1.461, 3.228]),
   (6, !₂[0.001, 0.404, -1.175]), (6, !₂[0.004, 2.857, -1.725]), (6, !₂[-0.003, -1.609, -3.177]),
   (1, !₂[0.008, -5.244, 2.286]), (1, !₂[0.001, 0.749, 4.897]), (1, !₂[0.004, 4.265, -0.261]),
   (1, !₂[0.005, 3.514, -3.651]), (1, !₂[1.646, -2.826, -2.978]), (1, !₂[-1.682, -2.789, -3.007]),
   (1, !₂[0.022, -0.763, -5.048])]

noncomputable def quantity : ℝ :=
  (screened (fun r => Real.exp (-0.25 * r) / r) 44 22 nuclei).groundEnergy

def Claim (bound : ℝ) : Prop :=
  bound ≤ quantity
```

## Numerical facts

These assertions were checked in ball arithmetic. The proof assumes them, as the proposition `Facts` about exact real numbers, with their definitions in the namespace `Numerics`. A body of `...` stands for an array in the certificate.

```python
bits = 64
def kn(i: Nat) -> Nat: ...
def nM() -> Nat: ...
def nG() -> Nat: ...
def nL() -> Nat: ...
def nB() -> Nat: ...
def nT() -> Nat: ...
def gs(i: Nat) -> Nat: ...
def mg(i: Nat) -> Nat: ...
def tq(i: Nat) -> Nat: ...
def tn(i: Nat) -> Nat: ...
def tl(i: Nat) -> Nat: ...
def tr(i: Nat) -> Nat: ...
def tk(i: Nat) -> Nat: ...
def kz(i: Nat) -> Real: ...
def kw(i: Nat, j: Nat) -> Real: ...
def ks(i: Nat, j: Nat) -> Real: ...
def par(i: Nat) -> Real: ...
def xc(i: Nat) -> Real: ...
def xa(i: Nat) -> Real: ...
def xR(i: Nat, j: Nat) -> Real: ...
def gb(i: Nat) -> Real: ...
def gR(i: Nat, j: Nat) -> Real: ...
def gt(i: Nat) -> Real: ...
def gu(i: Nat) -> Real: ...
def mc(i: Nat) -> Real: ...
def ma(i: Nat) -> Real: ...
def mR(i: Nat, j: Nat) -> Real: ...
def lo(i: Nat, j: Nat) -> Real: ...
def hi(i: Nat, j: Nat) -> Real: ...
def VV(i: Nat, j: Nat) -> Real: ...
def ba(i: Nat) -> Real: ...
def bR(i: Nat, j: Nat) -> Real: ...
def bC(i: Nat, j: Nat) -> Real: ...
def nZ(i: Nat) -> Real:
    return (5 if i==0 else 6 if i==1 else 8 if i==2 else 6 if i==3 else 6 if i==4 else 6 if i==5 else 1 if i==6 else 1 if i==7 else 1 if i==8 else 1 if i==9 else 1 if i==10 else 1 if i==11 else 1)
def nR(i: Nat, k: Nat) -> Real:
    return ((0.004 if k==0 else -3.107 if k==1 else 1.935) if i==0 else (0 if k==0 else -0.494 if k==1 else 1.455) if i==1 else (-0.004 if k==0 else 1.461 if k==1 else 3.228) if i==2 else (0.001 if k==0 else 0.404 if k==1 else -1.175) if i==3 else (0.004 if k==0 else 2.857 if k==1 else -1.725) if i==4 else (-0.003 if k==0 else -1.609 if k==1 else -3.177) if i==5 else (0.008 if k==0 else -5.244 if k==1 else 2.286) if i==6 else (0.001 if k==0 else 0.749 if k==1 else 4.897) if i==7 else (0.004 if k==0 else 4.265 if k==1 else -0.261) if i==8 else (0.005 if k==0 else 3.514 if k==1 else -3.651) if i==9 else (1.646 if k==0 else -2.826 if k==1 else -2.978) if i==10 else (-1.682 if k==0 else -2.789 if k==1 else -3.007) if i==11 else (0.022 if k==0 else -0.763 if k==1 else -5.048))

def vol(a: Real) -> Real:
    return sqrt(pi/a)**3
def ee(a: Real, b: Real, d: Real) -> Real:
    return exp(-(a*b/(a+b))*d)
def ov(a: Real, b: Real, d: Real) -> Real:
    return vol(a+b)*ee(a,b,d)
def mi(a: Real, b: Real, x: Real, y: Real) -> Real:
    return (a*x+b*y)/(a+b)
def yu(r: Real) -> Real:
    return exp(-0.25*r)/r
def KK(t: Nat, r: Real) -> Real:
    return kz(t)+sum(kw(t,j)*exp(-ks(t,j)*r**2) for j in range(kn(t)))
def gr(i: Nat) -> Real:
    return 0.000001*(exp(real(i)*0.00005)-1)
def gq(i: Nat) -> Real:
    return 0.1*(exp(real(i)*0.0001)-1)
assert all(0<=kw(t,j) and 0<ks(t,j) for t in range(5) for j in range(kn(t)))
assert all(KK(t,gr(370000))<=0 and all(KK(t,gr(i))<=yu(gr(i+1)) for i in range(370000)) for t in range(2))
assert all(yu(gr(370000))<=kz(t+2) and all(gr(i+1)<=0.000001 or (0<gr(i) and yu(gr(i))<=KK(t+2,gr(i+1))+0.000001/gr(i+1)**2) for i in range(370000)) for t in range(2))
assert 0<par(0) and 0<par(1) and 1/(par(0)*gq(210000)**2+par(1))<=kz(4) and all(1/(par(0)*gq(i)**2+par(1))<=KK(4,gq(i+1)) for i in range(210000))
assert all(0<=xc(j) and 0<xa(j) for j in range(nM()))
assert all(gs(j)<kn(0) and 0<=gb(j) and 0<=gt(j) and 0<=gu(j) for j in range(nG()))
assert all(mg(j)<nG() and 0<ma(j) for j in range(nL()))
def tc(g: Nat, p: Nat) -> Real:
    return gt(g)+4*gu(g) if p==0 else -6*gu(g) if p==1 else 4*gu(g) if p==2 else -gu(g)
def ta(g: Nat, p: Nat) -> Real:
    return (real(p)+1)*gb(g)
def sg(g: Nat) -> Real:
    return 2*ks(0,gs(g))
def om(g: Nat) -> Real:
    return kw(0,gs(g))/(2*vol(sg(g)+sg(g)))
def pc(l: Nat, p: Nat) -> Real:
    return tc(mg(l),p)*mc(l)*ee(ta(mg(l),p),ma(l),sum((gR(mg(l),k)-mR(l,k))**2 for k in range(3)))
def pa(l: Nat, p: Nat) -> Real:
    return ta(mg(l),p)+ma(l)
def pR(l: Nat, p: Nat, k: Nat) -> Real:
    return mi(ta(mg(l),p),ma(l),gR(mg(l),k),mR(l,k))
EC = sum(om(mg(l))*pc(l,p)*sum((mc(j) if mg(j)==mg(l) else 0)*ov(pa(l,p),ma(j),sum((pR(l,p,k)-mR(j,k))**2 for k in range(3))) for j in range(nL())) for l in range(nL()) for p in range(4))
def c1(l: Nat, p: Nat) -> Real:
    return 2*om(mg(l))*pc(l,p)*vol(pa(l,p)+sg(mg(l)))
def a1(l: Nat, p: Nat) -> Real:
    return pa(l,p)*sg(mg(l))/(pa(l,p)+sg(mg(l)))
def c2(g: Nat, p: Nat) -> Real:
    return om(g)*tc(g,p)*vol(ta(g,p)+(sg(g)+sg(g)))
def a2(g: Nat, p: Nat) -> Real:
    return ta(g,p)*(sg(g)+sg(g))/(ta(g,p)+(sg(g)+sg(g)))
def FN(q: Nat) -> Nat:
    return nM()+(nL()*4+(nG()*4+kn(2)*13)) if q==0 else nM() if q==1 else nG()*4
def FC3(j: Nat) -> Real:
    return -c2(j//4,j%4) if j<nG()*4 else -(nZ((j-nG()*4)%13)*kw(2,(j-nG()*4)//13))
def FC2(j: Nat) -> Real:
    return c1(j//4,j%4) if j<nL()*4 else FC3(j-nL()*4)
def FC1(j: Nat) -> Real:
    return xc(j) if j<nM() else FC2(j-nM())
@table(kn(0)+2,FN(0))
def FC(q: Nat, j: Nat) -> Real:
    return FC1(j) if q==0 else (-(xc(j)/(2*xa(j))) if j<nM() else 0) if q==1 else (-(tc(j//4,j%4) if gs(j//4)==q-2 else 0) if j<nG()*4 else 0)
def FA3(j: Nat) -> Real:
    return a2(j//4,j%4) if j<nG()*4 else ks(2,(j-nG()*4)//13)
def FA2(j: Nat) -> Real:
    return a1(j//4,j%4) if j<nL()*4 else FA3(j-nL()*4)
def FA1(j: Nat) -> Real:
    return xa(j) if j<nM() else FA2(j-nM())
@table(kn(0)+2,FN(0))
def FA(q: Nat, j: Nat) -> Real:
    return FA1(j) if q==0 else (xa(j) if j<nM() else 0) if q==1 else (ta(j//4,j%4) if j<nG()*4 else 0)
def FR3(j: Nat, k: Nat) -> Real:
    return gR(j//4,k) if j<nG()*4 else nR((j-nG()*4)%13,k)
def FR2(j: Nat, k: Nat) -> Real:
    return pR(j//4,j%4,k) if j<nL()*4 else FR3(j-nL()*4,k)
def FR1(j: Nat, k: Nat) -> Real:
    return xR(j,k) if j<nM() else FR2(j-nM(),k)
@table(kn(0)+2,FN(0),3)
def FR(q: Nat, j: Nat, k: Nat) -> Real:
    return FR1(j,k) if q==0 else (xR(j,k) if j<nM() else 0) if q==1 else (gR(j//4,k) if j<nG()*4 else 0)
def FZ(q: Nat) -> Real:
    return par(2) if q==0 else par(3) if q==1 else 1
def damp(y: Real) -> Real:
    return 1/(1+3/16*y**2) if y<=1 else 0
def vx(c: Real, a: Real, d: Real, h: Real) -> Real:
    return exp(-a*d**2)*(damp(a*h*(2*abs(d)+h)) if 0<=c else exp(a*h**2/4))
def nb(t: Nat) -> Nat: ...
def off(t: Nat) -> Nat: ...
def ids(t: Nat) -> Nat: ...
def ix(t: Nat, j: Nat) -> Nat:
    return ids(off(t)+j)
def far(t: Nat, j: Nat) -> Real:
    return 0 if 0<=FC(tq(t),j) else FC(tq(t),j)*exp(-FA(tq(t),j)*sum((max(0,max(lo(t,k)-FR(tq(t),j,k),FR(tq(t),j,k)-hi(t,k))))**2 for k in range(3)))
def ww(t: Nat, k: Nat, i: Nat, j: Nat) -> Real:
    return vx(FC(tq(t),j),FA(tq(t),j),lo(t,k)+real(i)*((hi(t,k)-lo(t,k))/tn(t))-FR(tq(t),j,k),(hi(t,k)-lo(t,k))/tn(t))
def leaf(t: Nat) -> Nat:
    rest = FZ(tq(t))+sum(far(t,j) for j in range(FN(tq(t))))-sum(far(t,ix(t,j)) for j in range(nb(t)))
    @table(3,tn(t)+1,nb(t))
    def w(k: Nat, i: Nat, j: Nat) -> Real:
        return ww(t,k,i,ix(t,j))
    def row(a: Nat, b: Nat) -> Nat:
        @table(nb(t))
        def u(j: Nat) -> Real:
            return FC(tq(t),ix(t,j))*w(0,a,j)*w(1,b,j)
        return sum(0 if 0<=rest+sum(u(j)*w(2,c,j) for j in range(nb(t))) else 1 for c in range(tn(t)+1))
    return sum(row(a,b) for a in range(tn(t)+1) for b in range(tn(t)+1))
assert all(0<=FA(q,j) and all(abs(FR(q,j,k))<=16 for k in range(3)) for q in range(kn(0)+2) for j in range(FN(q)))
assert all(q<nT() and tq(q)==q and all(lo(q,k)<=-64 and 64<=hi(q,k) for k in range(3)) and 0<=FZ(q)+sum(min(0,FC(q,j))*exp(-FA(q,j)*2304) for j in range(FN(q))) for q in range(kn(0)+2))
assert all(0<tn(t) or (t<tl(t) and tl(t)<nT() and t<tr(t) and tr(t)<nT() and tq(tl(t))==tq(t) and tq(tr(t))==tq(t) and lo(tr(t),tk(t))<=hi(tl(t),tk(t)) and all(lo(tl(t),k)<=lo(t,k) and hi(t,k)<=hi(tr(t),k) and (k==tk(t) or (hi(t,k)<=hi(tl(t),k) and lo(tr(t),k)<=lo(t,k))) for k in range(3))) for t in range(nT()))
def dd(j: Nat) -> Real:
    return xc(j)/vol(xa(j))
@table(nM(),nM())
def xd(i: Nat, j: Nat) -> Real:
    return sum((xR(i,k)-xR(j,k))**2 for k in range(3))
def fk(b: Real, d: Real) -> Real:
    return exp(-d/b)/sqrt(pi*b)**3
@table(nM(),nM())
def R0(i: Nat, j: Nat) -> Real:
    return vol(xa(i))*vol(xa(j))*(kz(4)*fk(1/xa(i)+1/xa(j),xd(i,j))+sum(kw(4,l)*fk(1/xa(i)+1/xa(j)+4*ks(4,l),xd(i,j)) for l in range(kn(4)))) if j<=i else 0
def RR(i: Nat, j: Nat) -> Real:
    return R0(i,j) if j<=i else R0(j,i)
@table(nM())
def DD(j: Nat) -> Real:
    return dd(j)
@table(nM(),44)
def VS(i: Nat, k: Nat) -> Real:
    return -VV(i,k) if k<22 else VV(i,k)
@table(nM(),44)
def RV(i: Nat, k: Nat) -> Real:
    return sum(RR(i,j)*VV(j,k) for j in range(nM()))
@table(nM(),nM())
def RX(i: Nat, j: Nat) -> Real:
    return (2 if i==j else 0)-(RR(i,j)*DD(j)+sum(RV(i,k)*VS(j,k) for k in range(44)))
@table(nM(),44)
def RW(j: Nat, k: Nat) -> Real:
    return sum(RX(i,j)*VV(i,k) for i in range(nM()))
assert psd(nM(),lambda i,j: RX(i,j)*DD(i)+sum(RW(j,k)*VS(i,k) for k in range(44))-(DD(i) if i==j else 0)+sum(VV(i,k)*VV(j,k) for k in range(22)))
@table(nM(),nM())
def SS(i: Nat, j: Nat) -> Real:
    return ov(xa(i),xa(j),xd(i,j))
EN = sum(nZ(i)*nZ(i+1+j)*yu(sqrt(sum((nR(i,k)-nR(i+1+j,k))**2 for k in range(3)))) for i in range(13) for j in range(12-i))
assert par(0)+par(3)+0.000176<=0.5
assert -280.3062<=show(EN+946*kz(0)-EC-44*(par(1)+par(2)+44*kz(2))-2*sum(VV(i,k)*VV(j,k)*SS(i,j) for k in range(22) for i in range(nM()) for j in range(nM())))
assert all(0<ba(a) for a in range(nB()))
def bd(a: Nat, b: Nat) -> Real:
    return sum((bR(a,k)-bR(b,k))**2 for k in range(3))
@table(nB(),nB())
def bS(a: Nat, b: Nat) -> Real:
    return ov(ba(a),ba(b),bd(a,b))
@table(nB(),nB(),3)
def bM(a: Nat, b: Nat, k: Nat) -> Real:
    return mi(ba(a),ba(b),bR(a,k),bR(b,k))
@table(22,22)
def GG(i: Nat, j: Nat) -> Real:
    return sum(bC(i,a)*bC(j,b)*bS(a,b) for a in range(nB()) for b in range(nB()))
@table(22,22)
def OO(i: Nat, a: Nat) -> Real:
    @table(22)
    def v(b: Nat) -> Real:
        return (1 if b==i else 0)-sum(sum(OO(l,c)*GG(i,c) for c in range(22))*OO(l,b) if l<i else 0 for l in range(22))
    return v(a)/sqrt(sum(v(b)*v(c)*GG(b,c) for b in range(22) for c in range(22)))
assert all(0<sum(OO(i,a)*OO(i,b)*GG(a,b) for a in range(22) for b in range(22)) for i in range(22))
@table(22,nB())
def CC(i: Nat, a: Nat) -> Real:
    return sum(OO(i,j)*bC(j,a) for j in range(22))
@table(nB(),nB())
def PP(a: Nat, b: Nat) -> Real:
    return sum(CC(i,a)*CC(i,b) for i in range(22))
def bT(a: Nat, b: Nat) -> Real:
    return ba(a)*ba(b)/(ba(a)+ba(b))*(6-4*(ba(a)*ba(b)/(ba(a)+ba(b)))*bd(a,b))*bS(a,b)
def bV(a: Nat, b: Nat) -> Real:
    return sum(nZ(n)*kw(1,j)*(ee(ba(a),ba(b),bd(a,b))*ov(ba(a)+ba(b),ks(1,j),sum((bM(a,b,k)-nR(n,k))**2 for k in range(3)))) for n in range(13) for j in range(kn(1)))
def e1(u: Real, d: Real) -> Real:
    return exp(d/u)/(u*sqrt(u))
def e2(t: Real, d: Real) -> Real:
    return sum(kw(3,j)*e1(1+ks(3,j)*t,ks(3,j)*d) for j in range(kn(3)))
@table(nB(),nB())
def bI(a: Nat, b: Nat) -> Real:
    return 1/(ba(a)+ba(b))
def eri(a: Nat, b: Nat, c: Nat, d: Nat) -> Real:
    return bS(a,b)*bS(c,d)*e2(bI(a,b)+bI(c,d),-sum((bM(a,b,k)-bM(c,d,k))**2 for k in range(3)))
def wt(a: Nat, b: Nat) -> Real:
    return 1 if a==b else 2
def E2() -> Real:
    return sum(wt(a,c)*sum(wt(a,b)*sum(wt(c,d)*((2*PP(a,b)*PP(c,d)-(PP(a,c)*PP(b,d)+PP(a,d)*PP(b,c))/2)*eri(a,b,c,d)) for d in range(c+1)) for b in range(a+1)) for a in range(nB()) for c in range(a+1))
@table(nB(),nB())
def ebd(a: Nat, b: Nat) -> Real:
    return e2(bI(a,b),0)
def scr(x: Real, a: Nat, b: Nat, c: Nat, d: Nat) -> Real:
    return max(0,x)*min(ebd(a,b),ebd(c,d)) if abs(x)*min(ebd(a,b),ebd(c,d))<0.0000002 else x*e2(bI(a,b)+bI(c,d),-sum((bM(a,b,k)-bM(c,d,k))**2 for k in range(3)))
E3 = sum(wt(a,c)*sum(wt(a,b)*sum(wt(c,d)*scr((2*PP(a,b)*PP(c,d)-(PP(a,c)*PP(b,d)+PP(a,d)*PP(b,c))/2)*(bS(a,b)*bS(c,d)),a,b,c,d) for d in range(c+1)) for b in range(a+1)) for a in range(nB()) for c in range(a+1))
assert show(EN+946*kz(3)-1936*kz(1)+2*0.500176*sum(PP(a,b)*bT(a,b) for a in range(nB()) for b in range(nB()))-2*sum(PP(a,b)*bV(a,b) for a in range(nB()) for b in range(nB()))+E3)<-219.7415
assert all(tn(t)==0 or (all(lo(t,k)<hi(t,k) for k in range(3)) and all(ix(t,j)<FN(tq(t)) for j in range(nb(t))) and all(ix(t,j)<ix(t,j+1) for j in range(nb(t)-1)) and leaf(t)==0) for t in range(nT()))
```

The certificate's arrays, by value or by size: kn = [14, 25, 29, 15, 35]; nM = 3850; nG = 32; nL = 270; nB = 165; nT = 58976; gs = [0, 1, 2, 3, 4, 5, 6, 6, 6, 6, 6, 6, 6, 7, 7, 7, 7, 7, 7, 8, 8, 8, 8, 8, 8, 9, 9, 9, 9, 9, 9, 10]; mg: 270; tq: 58976; tn: 58976; tl: 58976; tr: 58976; tk: 58976; kz = [-1.9942084490752678e-07, -1.9942084490752678e-07, 5.008306498611531e-06, 9.16610839708604e-05, 2.789323058533282e-10]; kw: 5 × 60; ks: 5 × 60; par = [0.4195256279234101, 0.23418812967862182, 0.292, 0.08029837197658987]; xc: 3850; xa: 3850; xR: 3850 × 3; gb: 32; gR: 32 × 3; gt: 32; gu: 32; mc: 270; ma: 270; mR: 270 × 3; lo: 58976 × 3; hi: 58976 × 3; VV: 3850 × 44; ba: 165; bR: 165 × 3; bC: 22 × 165; nb: 58976; off: 58976; ids: 9675876.

The calls to `show` printed:

```text
[-280.3061104584302304365551 +/- 6.65e-14]
[-219.7415253610885722546087 +/- 2.99e-7]
```

## Proof

Comments that start with `-->` or `/->` are Lean's own output: what is new in the first goal and its hypotheses before the next tactic, apart from very long entries. In them, … is a subterm that hasn't changed since that goal or hypothesis was last shown.

```lean
open MeasureTheory Finset Numerics Function
noncomputable section
set_option maxHeartbeats 400000
section
def co (x : Space) (k : ℕ) : ℝ := x (Fin.ofNat 3 k)
def pt (R : ℕ → ℝ) : Space := !₂[R 0,R 1,R 2]
def ds (P Q : ℕ → ℝ) : ℝ := ∑ k ∈ range 3, (P k-Q k)^2
def ga (a : ℝ) (R : ℕ → ℝ) (x : Space) : ℝ := Real.exp (-a*ds (co x) R)
lemma ds3 (P Q) : ds P Q=(P 0-Q 0)^2+(P 1-Q 1)^2+(P 2-Q 2)^2 := by simp [ds,sum_range_succ]
lemma dsc (P Q) : ds P Q=ds Q P := by simp only [ds3]; ring
lemma ptco (x) : pt (co x)=x := by ext i; /-> i : Fin 3  ⊢ (pt (co x)).ofLp i = x.ofLp i -/ fin_cases i <;> rfl
lemma npp (P Q) : ‖pt P-pt Q‖^2=ds P Q := by
  simp [EuclideanSpace.norm_sq_eq,Fin.sum_univ_three,pt,ds3]
lemma nxp (x Q) : ‖x-pt Q‖^2=ds (co x) Q := by rw [←npp,ptco]
def BC {X : Type} [TopologicalSpace X] (f : X → ℝ) : Prop := Continuous f ∧ ∃ C, ∀ x, ‖f x‖≤C
section
variable {X Y : Type} [TopologicalSpace X] [TopologicalSpace Y] {f g : X → ℝ}
lemma bc (c : ℝ) : BC (fun _ : X => c) := ⟨continuous_const,_,fun _ => le_rfl⟩
lemma BC.add (h : BC f) (k : BC g) : BC (fun x => f x+g x) := by
  obtain ⟨h,C,a⟩ := h; obtain ⟨k,D,b⟩ := k
  exact ⟨h.add k,C+D,fun x => norm_add_le_of_le (a x) (b x)⟩
lemma BC.mul (h : BC f) (k : BC g) : BC (fun x => f x*g x) := …  -- left out, as it's much like another proof
lemma BC.sub (h : BC f) (k : BC g) : BC (fun x => f x-g x) := by
  simpa [sub_eq_add_neg] using h.add (k.mul (bc (-1)))
lemma BC.sq (h : BC f) : BC (fun x => f x^2) := by simpa only [pow_two] using h.mul h
lemma BC.cp (h : BC f) (u : Y → X) (k : Continuous u := by fun_prop) : BC (fun x => f (u x)) :=
  ⟨h.1.comp k,h.2.imp fun _ a _ => a _⟩
lemma bsum {I : Type} (s : Finset I) {f : I → X → ℝ} (h : ∀ i ∈ s, BC (f i)) : BC (fun x => ∑ i ∈ s,f i x) := by
  simpa only [Finset.sum_fn] using sum_induction f BC (fun _ _ => BC.add) (bc 0) h
lemma bcs (h : Continuous f) (k : HasCompactSupport f) : BC f := ⟨h,h.bounded_above_of_compact_support k⟩
variable [MeasurableSpace X] [OpensMeasurableSpace X] {μ : Measure X}
lemma BC.im (h : BC f) (k : Integrable g μ) : Integrable (fun x => f x*g x) μ :=
  k.bdd_mul h.1.aestronglyMeasurable (.of_forall h.2.choose_spec)
lemma BC.mi (h : BC f) (k : Integrable g μ) : Integrable (fun x => g x*f x) μ := by
  simpa only [mul_comm] using h.im k
lemma BC.i (h : BC f) (μ : Measure X) [IsFiniteMeasure μ] : Integrable f μ := by
  simpa using h.im (integrable_const (μ:=μ) 1)
end
section
variable {X : Type} [MeasurableSpace X] {μ : Measure X} {f g : X → ℝ} {a b : ℝ}
structure HI (μ : Measure X) (f : X → ℝ) (a : ℝ) : Prop where
  i : Integrable f μ
  e : ∫ x,f x ∂μ=a
lemma MeasureTheory.Integrable.h (h : Integrable f μ) : HI μ f (∫ x,f x ∂μ) := ⟨h,rfl⟩
lemma HI.add (h : HI μ f a) (k : HI μ g b) : HI μ (fun x => f x+g x) (a+b) := ⟨h.i.add k.i,by rw [integral_add h.i k.i,h.e,k.e]⟩
lemma HI.sub (h : HI μ f a) (k : HI μ g b) : HI μ (fun x => f x-g x) (a-b) := ⟨h.i.sub k.i,by rw [integral_sub h.i k.i,h.e,k.e]⟩
lemma HI.m (h : HI μ f a) (c : ℝ) : HI μ (fun x => c*f x) (c*a) := ⟨h.i.const_mul c,by rw [integral_const_mul,h.e]⟩
lemma HI.c (h : HI μ f a) (k : ∀ x,f x=g x) (e : a=b) : HI μ g b := by rwa [←funext k,←e]
lemma HI.le (h : HI μ f a) (k : HI μ g b) (l : ∀ x,f x≤g x) : a≤b := h.e ▸ k.e ▸ integral_mono h.i k.i l
lemma HI.nn (h : HI μ f a) (l : ∀ x,0≤f x) : 0≤a := h.e ▸ integral_nonneg l
lemma hs {I : Type} (s : Finset I) {f : I → X → ℝ} {a : I → ℝ} (h : ∀ i ∈ s,HI μ (f i) (a i)) : HI μ (fun x => ∑ i ∈ s,f i x) (∑ i ∈ s,a i) := …  -- left out, as it's much like another proof
lemma hc (μ : Measure X) [IsProbabilityMeasure μ] (c : ℝ) : HI μ (fun _ => c) c := ⟨integrable_const c,by simp⟩
end
macro "sc " i:ident h:ident : tactic => `(tactic| refine Finset.sum_congr rfl fun $i $h => ?_)
macro "scs" : tactic => `(tactic| repeat (with_reducible refine Finset.sum_congr rfl fun _ _ => ?_))
lemma mr {i n : ℕ} (h : i ∈ range n) : i<n := mem_range.1 h
lemma gsm (a R) : ContDiff ℝ (⊤:ℕ∞) (ga a R) := by
  unfold ga; simp only [←nxp]
  --> ⊢ ContDiff ℝ ↑⊤ fun x => Real.exp (-a * ‖x - pt R‖ ^ 2)
  exact (contDiff_const.mul ((contDiff_id.sub contDiff_const).norm_sq ℝ)).exp
lemma gbc {a} (h : 0≤a) (R) : BC (ga a R) := ⟨(gsm a R).continuous,1,fun x => by simp [ga,←nxp]; /-> ⊢ 0 ≤ a * ‖x - pt R‖ ^ 2 -/ positivity⟩
lemma p32 {x : ℝ} (h : 0≤x) : x^(3/2:ℝ)=√x^3 := by
  rw [Real.sqrt_eq_rpow,←Real.rpow_natCast,←Real.rpow_mul h]; norm_num
lemma vp {a} (h : 0<a) : 0<vol a := by unfold vol; positivity
lemma g1 {a} (h : 0<a) (R) : HI volume (ga a R) (vol a) := by
  have : ∫ x,ga a R x=vol a := by
    simp only [ga,←nxp]
    --> ⊢ ∫ (x : Space), Real.exp (-a * ‖x - pt R‖ ^ 2) = vol a
    rw [integral_sub_right_eq_self (fun x : Space => Real.exp (-a*‖x‖^2)),GaussianFourier.integral_rexp_neg_mul_sq_norm h,vol,←p32 (by positivity)]; /-> ⊢ (Real.pi / a) ^ (↑(Module.finrank ℝ Space) / 2) = (Real.pi / a) ^ (3 / 2) -/ simp
  exact ⟨.of_integral_ne_zero (this ▸ (vp h).ne'),this⟩
lemma gm {a b} (h : 0<a+b) (P Q x) : ga a P x*ga b Q x=ee a b (ds P Q)*ga (a+b) (fun k => mi a b (P k) (Q k)) x := by
  simp only [ga,ee,←Real.exp_add,ds3,mi]; congr 1; field_simp; /-> ⊢ (-(a * ((co x 0 - P 0) ^ 2 + (co x 1 - P 1) ^ 2 + (co x 2 - P 2) ^ 2)) + -(b * ((co x 0 - Q 0) ^ 2 + (co x 1 - Q 1) ^ 2 + (co x 2 - Q 2) ^ 2))) * (a + b) = -(a * b * ((P 0 - Q 0) ^ 2 + (P 1 - Q 1) ^ 2 + (P 2 - Q 2) ^ 2)) + -((co x 0 * (a + b) - (a * P 0 + b * Q 0)) ^ 2 + (co x 1 * (a + b) - (a * P 1 + b * Q 1)) ^ 2 + (co x 2 * (a + b) - (a * P 2 + b * Q 2)) ^ 2) -/ ring
lemma g2 {a b} (h : 0<a+b) (P Q) : HI volume (fun x => ga a P x*ga b Q x) (ov a b (ds P Q)) :=
  ((g1 h _).m _).c (fun x => (gm h P Q x).symm) (mul_comm _ _)
lemma g2x {a b} (h : 0<a+b) (P y) : HI volume (fun x => ga a P x*ga b (co y) x) (vol (a+b)*ga (a*b/(a+b)) P y) :=
  (g2 h _ _).c (fun _ => rfl) (by rw [dsc]; /-> ⊢ ov a b (ds (co y) P) = vol (a + b) * ga (a * b / (a + b)) P y -/ rfl)
section
variable {X : Type} [NormedAddCommGroup X] [NormedSpace ℝ X] {f : X → ℝ}
def Ts (f : X → ℝ) := ContDiff ℝ (⊤:ℕ∞) f ∧ HasCompactSupport f
lemma Ts.b (h : Ts f) : BC f := bcs h.1.continuous h.2
lemma Ts.df (h : Ts f) : Differentiable ℝ f := h.1.differentiable (by simp)
lemma Ts.d (h : Ts f) (v : X) : Ts (fun x => fderiv ℝ f x v) :=
  ⟨(h.1.fderiv_right (by simp)).clm_apply contDiff_const,h.2.fderiv_apply ℝ v⟩
variable [MeasureSpace X] [OpensMeasurableSpace X] [IsFiniteMeasureOnCompacts (volume : Measure X)]
lemma Ts.i (h : Ts f) : Integrable f := h.1.continuous.integrable_of_hasCompactSupport h.2
lemma Ts.s (h : Ts f) : Integrable (fun x => f x^2) := by simpa only [pow_two] using h.b.im h.i
end
abbrev ek (k : Fin 3) : Space := EuclideanSpace.single k 1
def gd (f : Space → ℝ) (x : Space) : ℝ := ∑ k,fderiv ℝ f x (ek k)^2
lemma Ts.g {f} (h : Ts f) : Integrable (gd f) := integrable_finset_sum _ fun k _ => (h.d _).s

-- Left out here: 12 repetitive declarations (tri, f0, f1, …, f10).
lemma f11 (F : Facts) : ((((Numerics.«par» (0 : ℕ)) + (Numerics.«par» (3 : ℕ))) + (0.000176 : ℝ)) ≤ (0.5 : ℝ))  := F.2.2.2.2.2.2.2.2.2.2.2.1
lemma f12 (F : Facts) : ((-(280.3062 : ℝ)) ≤ (((((Numerics.«EN» + ((946 : ℝ) * (Numerics.«kz» (0 : ℕ)))) - Numerics.«EC») - ((44 : ℝ) * (((Numerics.«par» (1 : ℕ)) + (Numerics.«par» (2 : ℕ))) + ((44 : ℝ) * (Numerics.«kz» (2 : ℕ)))))) - ((2 : ℝ) * (∑ «k» ∈ Finset.range (22 : ℕ), (∑ «i» ∈ Finset.range (Numerics.«nM»), (∑ «j» ∈ Finset.range (Numerics.«nM»), (((Numerics.«VV» «i» «k») * (Numerics.«VV» «j» «k»)) * (Numerics.«SS» «i» «j»)))))))))  := F.2.2.2.2.2.2.2.2.2.2.2.2.1
lemma f13 (F : Facts) : (∀ «a» : ℕ, «a» < (Numerics.«nB») → ((0 : ℝ) < (Numerics.«ba» «a»)))  := F.2.2.2.2.2.2.2.2.2.2.2.2.2.1
lemma f14 (F : Facts) : (∀ «i» : ℕ, «i» < (22 : ℕ) → ((0 : ℝ) < (∑ «a» ∈ Finset.range (22 : ℕ), (∑ «b» ∈ Finset.range (22 : ℕ), (((Numerics.«OO» «i» «a») * (Numerics.«OO» «i» «b»)) * (Numerics.«GG» «a» «b»))))))  := F.2.2.2.2.2.2.2.2.2.2.2.2.2.2.1
lemma f15 (F : Facts) : (((((((Numerics.«EN» + ((946 : ℝ) * (Numerics.«kz» (3 : ℕ)))) - ((1936 : ℝ) * (Numerics.«kz» (1 : ℕ)))) + (((2 : ℝ) * (0.500176 : ℝ)) * (∑ «a» ∈ Finset.range (Numerics.«nB»), (∑ «b» ∈ Finset.range (Numerics.«nB»), ((Numerics.«PP» «a» «b») * (Numerics.«bT» «a» «b»)))))) - ((2 : ℝ) * (∑ «a» ∈ Finset.range (Numerics.«nB»), (∑ «b» ∈ Finset.range (Numerics.«nB»), ((Numerics.«PP» «a» «b») * (Numerics.«bV» «a» «b»)))))) + Numerics.«E3»)) < (-(219.7415 : ℝ)))  := F.2.2.2.2.2.2.2.2.2.2.2.2.2.2.2.1
lemma f16 (F : Facts) : (∀ «t» : ℕ, «t» < (Numerics.«nT») → (((Numerics.«tn» «t») = (0 : ℕ)) ∨ ((∀ «k» : ℕ, «k» < (3 : ℕ) → ((Numerics.«lo» «t» «k») < (Numerics.«hi» «t» «k»))) ∧ ((∀ «j» : ℕ, «j» < (Numerics.«nb» «t») → ((Numerics.«ix» «t» «j») < (Numerics.«FN» (Numerics.«tq» «t»)))) ∧ ((∀ «j» : ℕ, «j» < ((Numerics.«nb» «t») - (1 : ℕ)) → ((Numerics.«ix» «t» «j») < (Numerics.«ix» «t» («j» + (1 : ℕ))))) ∧ ((Numerics.«leaf» «t») = (0 : ℕ)))))))  := F.2.2.2.2.2.2.2.2.2.2.2.2.2.2.2.2.1
lemma f17 (F : Facts) : True := F.2.2.2.2.2.2.2.2.2.2.2.2.2.2.2.2.2
end
section
open ProbabilityTheory
def PI {X : Type} [MeasurableSpace X] (μ : Measure X) (f A : X → ℝ) := ∫ x,f x^2 ∂μ ≤ (∫ x,f x ∂μ)^2+∫ x,A x ∂μ
lemma tens {X Y : Type} [MetricSpace X] [MetricSpace Y] [MeasurableSpace X] [MeasurableSpace Y] [BorelSpace X] [BorelSpace Y] [SecondCountableTopology X] [SecondCountableTopology Y]
    (μ : Measure X) (ν : Measure Y) [IsProbabilityMeasure μ] [IsProbabilityMeasure ν] {f A B : X×Y → ℝ} (h : BC f) (a : BC A) (b : BC B)
    (p : ∀ y,PI μ (fun x => f (x,y)) (fun x => A (x,y))) (q : ∀ x,PI ν (fun y => f (x,y)) (fun y => B (x,y))) : PI (μ.prod ν) f (fun z => A z+B z) := by
  have L {g : X×Y → ℝ} (k : BC g) : HI μ (fun x => ∫ y,g (x,y) ∂ν) (∫ z,g z ∂μ.prod ν) := ⟨(k.i _).integral_prod_left,(integral_prod _ (k.i _)).symm⟩
  have R {g : X×Y → ℝ} (k : BC g) : HI ν (fun y => ∫ x,g (x,y) ∂μ) (∫ z,g z ∂μ.prod ν) := ⟨(k.i _).integral_prod_right,(integral_prod_symm _ (k.i _)).symm⟩
  let m x := ∫ y,f (x,y) ∂ν
  have M : BC m := by
    obtain ⟨C,c⟩ := h.2
    --> C : ℝ;  c : ∀ (x : X × Y), ‖f x‖ ≤ C
    refine ⟨continuous_of_dominated (bound:=fun _ => C) (fun x => (h.cp (fun y => (x,y))).1.aestronglyMeasurable) (fun x => .of_forall fun y => c _) (integrable_const _) (.of_forall fun y => (h.cp (fun x => (x,y))).1),C,fun x => ?_⟩
    --> x : X  ⊢ ‖m x‖ ≤ C
    simpa using norm_integral_le_of_norm_le_const (μ:=ν) (.of_forall fun y => c (x,y))
  have u := (L h.sq).le ((M.sq.i μ).h.add (L b)) q
  --> u : ∫ (z : X × Y), f z ^ 2 ∂μ.prod ν ≤ ∫ (x : X), m x ^ 2 ∂μ + ∫ (z : X × Y), B z ∂μ.prod ν
  have e : ∫ z,m z.1*f z ∂μ.prod ν=∫ x,m x^2 ∂μ := by
    rw [←(L ((M.cp Prod.fst).mul h)).e]; /-> ⊢ ∫ (x : X), ∫ (y : Y), m (x, y).1 * f (x, y) ∂ν ∂μ = ∫ (x : X), m x ^ 2 ∂μ -/ simp only [integral_const_mul,pow_two,m]
  let c := ∫ z,f z ∂μ.prod ν
  have v := ((((R a).sub ((R ((M.cp Prod.fst).mul h)).m 2)).add ((R h).m (2*c))).add (hc ν ((∫ x,m x^2 ∂μ)-c^2))).nn (fun y => by
    --> y : Y
    --> ⊢ 0 ≤ ∫ (x : X), A (x, y) ∂μ - 2 * ∫ (x : X), m (x, y).1 * f (x, y) ∂μ + 2 * c * ∫ (x : X), f (x, y) ∂μ + (∫ (x : X), m x ^ 2 ∂μ - c ^ 2)
    have k := h.cp (fun x => (x,y))
    --> k : BC fun x => f (x, y)
    let d := (∫ x,f (x,y) ∂μ)-c
    have w := (((((k.sq.i μ).h.add (M.sq.i μ).h).sub (((M.mul k).i μ).h.m 2)).sub (((k.i μ).h.sub (L h)).m (2*d))).add (hc μ (d^2))).nn (fun x => by
      --> x : X
      --> ⊢ 0 ≤ f (x, y) ^ 2 + m x ^ 2 - 2 * (m x * f (x, y)) - 2 * d * (f (x, y) - ∫ (y : Y), f (x, y) ∂ν) + d ^ 2
      have := sq_nonneg (f (x,y)-m x-d)
      --> this : 0 ≤ (f (x, y) - m x - d) ^ 2
      dsimp only [m] at this ⊢; /-> this : 0 ≤ (f (x, y) - ∫ (y : Y), f (x, y) ∂ν - d) ^ 2  ⊢ 0 ≤ f (x, y) ^ 2 + (∫ (y : Y), f (x, y) ∂ν) ^ 2 - 2 * ((∫ (y : Y), f (x, y) ∂ν) * f (x, y)) - … + d ^ 2 -/ linarith)
    --> w : 0 ≤ ∫ (x : X), f (x, y) ^ 2 ∂μ + ∫ (x : X), m x ^ 2 ∂μ - 2 * ∫ (x : X), m x * f (x, y) ∂μ - 2 * d * (∫ (x : X), f (x, y) ∂μ - ∫ (z : X × Y), f z ∂μ.prod ν) + d ^ 2
    have z := p y
    --> z : PI μ (fun x => f (x, y)) fun x => A (x, y)
    simp only [PI,d,c] at w z ⊢; /-> w : 0 ≤ … - 2 * … * (∫ (x : X), f (x, y) ∂μ - ∫ (z : X × Y), f z ∂μ.prod ν) + (∫ (x : X), f (x, y) ∂μ - ∫ (z : X × Y), f z ∂μ.prod ν) ^ 2;  z : ∫ (x : X), f (x, y) ^ 2 ∂μ ≤ (∫ (x : X), f (x, y) ∂μ) ^ 2 + ∫ (x : X), A (x, y) ∂μ  ⊢ 0 ≤ ∫ (x : X), A (x, y) ∂μ - 2 * ∫ (x : X), m x * f (x, y) ∂μ + (2 * ∫ (z : X × Y), f z ∂μ.prod ν) * ∫ (x : X), f (x, y) ∂μ + (∫ (x : X), m x ^ 2 ∂μ - (∫ (z : X × Y), f z ∂μ.prod ν) ^ 2) -/ linarith)
  --> v : 0 ≤ ∫ (z : X × Y), A z ∂μ.prod ν - 2 * ∫ (z : X × Y), m z.1 * f z ∂μ.prod ν + 2 * c * ∫ (z : X × Y), f z ∂μ.prod ν + (∫ (x : X), m x ^ 2 ∂μ - c ^ 2)
  unfold PI; rw [integral_add (a.i _) (b.i _)]; simp only [e,c] at v; /-> v : 0 ≤ ∫ (z : X × Y), A z ∂μ.prod ν - 2 * ∫ (x : X), m x ^ 2 ∂μ + (2 * ∫ (z : X × Y), f z ∂μ.prod ν) * ∫ (z : X × Y), f z ∂μ.prod ν + (∫ (x : X), m x ^ 2 ∂μ - (∫ (z : X × Y), f z ∂μ.prod ν) ^ 2)  ⊢ ∫ (x : X × Y), f x ^ 2 ∂μ.prod ν ≤ (∫ (x : X × Y), f x ∂μ.prod ν) ^ 2 + (∫ (a : X × Y), A a ∂μ.prod ν + ∫ (a : X × Y), B a ∂μ.prod ν) -/ linarith
lemma po1 {f : ℝ → ℝ} (h : Ts f) (r : ℝ) (v : NNReal) (hv : v≠0) : PI (gaussianReal r v) f (fun x => v*deriv f x^2) := by
  have d : Ts (deriv f) := h.d 1
  let F x := ∫ t in (0:ℝ)..x,deriv f t^2
  have D (x) : HasDerivAt F (deriv f x^2) x := (d.b.sq.1.integral_hasStrictDerivAt 0 x).hasDerivAt
  have B : BC F := ⟨continuous_iff_continuousAt.2 fun x => (D x).continuousAt,∫ t,‖deriv f t^2‖,fun x =>
    intervalIntegral.norm_integral_le_integral_norm_uIoc.trans (setIntegral_le_integral d.s.norm (.of_forall fun _ => norm_nonneg _))⟩
  have K (x y) : (f x-f y)^2≤(x-y)*(F x-F y) := by
    have k (x y) (l : y<x) : (f x-f y)^2≤(x-y)*(F x-F y) := by
      have m := monotone_of_hasDerivAt_nonneg (fun t => (((D t).const_mul ((x-y)^2)).sub ((h.df t).hasDerivAt.const_mul (2*(x-y)*(f x-f y)))).add ((hasDerivAt_id t).const_mul ((f x-f y)^2))) (fun t => by
        --> t : ℝ
        --> ⊢ 0 t ≤ (fun t => (x - y) ^ 2 * deriv f t ^ 2 - 2 * (x - y) * (f x - f y) * deriv f t + (f x - f y) ^ 2 * 1) t
        simp only [Pi.zero_apply]; linarith [sq_nonneg ((x-y)*deriv f t-(f x-f y))]) l.le
      --> m : (((fun y_1 => (x - y) ^ 2 * F y_1) - fun y_1 => 2 * (x - y) * (f x - f y) * f y_1) + fun y_1 => (f x - f y) ^ 2 * id y_1) y ≤ (((fun y_1 => (x - y) ^ 2 * F y_1) - fun y_1 => 2 * (x - y) * (f x - f y) * f y_1) + fun y_1 => (f x - f y) ^ 2 * id y_1) x
      simp only [Pi.add_apply,Pi.sub_apply,id] at m
      --> m : (x - y) ^ 2 * F y - 2 * (x - y) * (f x - f y) * f y + (f x - f y) ^ 2 * y ≤ (x - y) ^ 2 * F x - 2 * (x - y) * (f x - f y) * f x + (f x - f y) ^ 2 * x
      apply le_of_mul_le_mul_left _ (sub_pos.2 l); /-> ⊢ (x - y) * (f x - f y) ^ 2 ≤ (x - y) * ((x - y) * (F x - F y)) -/ linarith
    rcases lt_trichotomy x y with l|l|l
    --> l : x < y
    · linarith [k y x l]
    --> l : x = y
    · simp [l]
    --> l : y < x
    · exact k x y l
  let μ := gaussianReal r v
  have X : HI μ (fun x => x-r) 0 := ((HI.mk ((memLp_id_gaussianReal 1).integrable (by simp)) integral_id_gaussianReal : HI μ (fun x => x) r).sub (hc μ r)).c (fun _ => rfl) (sub_self _)
  have XF := (B.mi X.i).h
  --> XF : HI μ (fun x => (x - r) * F x) (∫ (x : ℝ), (x - r) * F x ∂μ)
  have S : ∫ x,(x-r)*F x ∂μ=∫ x,v*deriv f x^2 ∂μ := by
    have I {g : ℝ → ℝ} (k : Integrable g μ) : Integrable (fun x => gaussianPDFReal r v x*g x) := by
      simp only [μ,gaussianReal_of_var_ne_zero _ hv] at k
      --> k : Integrable g (ℙ.withDensity (gaussianPDF r v))
      simpa using (integrable_withDensity_iff_integrable_smul' (measurable_gaussianPDF r v) (.of_forall fun _ => gaussianPDF_lt_top)).1 k
    have a := I XF.i; have b := I (((bc v).mul d.b.sq).i μ)
    --> a : Integrable (fun x => gaussianPDFReal r v x * ((x - r) * F x)) ℙ
    --> b : Integrable (fun x => gaussianPDFReal r v x * (↑v * deriv f x ^ 2)) ℙ
    simp only [μ,integral_gaussianReal_eq_integral_smul hv,smul_eq_mul]
    --> ⊢ ∫ (x : ℝ), gaussianPDFReal r v x * ((x - r) * F x) = ∫ (x : ℝ), gaussianPDFReal r v x * (↑v * deriv f x ^ 2)
    symm; rw [←sub_eq_zero,←integral_sub b a]
    --> ⊢ ∫ (a : ℝ), gaussianPDFReal r v a * (↑v * deriv f a ^ 2) - gaussianPDFReal r v a * ((a - r) * F a) = 0
    refine integral_eq_zero_of_hasDerivAt_of_integrable (fun x => ?_) (b.sub a) (I (((bc v).mul B).i μ))
    --> x : ℝ
    --> ⊢ HasDerivAt (fun x => gaussianPDFReal r v x * (↑v * F x)) (gaussianPDFReal r v x * (↑v * deriv f x ^ 2) - gaussianPDFReal r v x * ((x - r) * F x)) x
    refine ((((((hasDerivAt_id' x).sub_const r).fun_pow 2).fun_neg.div_const (2*(v:ℝ))).exp.const_mul (√(2*Real.pi*v))⁻¹).fun_mul ((D x).const_mul (v:ℝ))).congr_deriv ?_
    --> ⊢ (√(2 * Real.pi * ↑v))⁻¹ * (Real.exp (-(x - r) ^ 2 / (2 * ↑v)) * (-(↑2 * (x - r) ^ (2 - 1) * 1) / (2 * ↑v))) * (↑v * F x) + (√(2 * Real.pi * ↑v))⁻¹ * Real.exp (-(x - r) ^ 2 / (2 * ↑v)) * (↑v * deriv f x ^ 2) = … - …
    have : (v:ℝ)≠0 := by simpa
    simp only [gaussianPDFReal]; norm_num; field_simp; /-> ⊢ -((x - r) * F x) + ↑v * deriv f x ^ 2 = ↑v * deriv f x ^ 2 - (x - r) * F x -/ ring
  have a := (h.b.sq.i μ).h; have b := (h.b.i μ).h
  --> a : HI μ (fun x => f x ^ 2) (∫ (x : ℝ), f x ^ 2 ∂μ);  b : HI μ f (∫ (x : ℝ), f x ∂μ)
  have := (((hc μ (∫ x,f x^2 ∂μ)).add a).sub (b.m (2*∫ x,f x ∂μ))).le (((hc μ (∫ x,(x-r)*F x ∂μ)).add XF).sub (X.m (∫ x,F x ∂μ))) (fun y => by
    --> y : ℝ
    --> ⊢ ∫ (x : ℝ), f x ^ 2 ∂μ + f y ^ 2 - (2 * ∫ (x : ℝ), f x ∂μ) * f y ≤ ∫ (x : ℝ), (x - r) * F x ∂μ + (y - r) * F y - (∫ (x : ℝ), F x ∂μ) * (y - r)
    have := ((a.add (hc μ (f y^2))).sub (b.m (2*f y))).le (((XF.add (hc μ ((y-r)*F y))).sub (X.m (F y))).sub ((B.i μ).h.m (y-r))) (fun x => by linarith [K x y])
    --> this : ∫ (x : ℝ), f x ^ 2 ∂μ + f y ^ 2 - 2 * f y * ∫ (x : ℝ), f x ∂μ ≤ ∫ (x : ℝ), (x - r) * F x ∂μ + (y - r) * F y - F y * 0 - (y - r) * ∫ (x : ℝ), F x ∂μ
    linarith)
  --> this : ∫ (x : ℝ), f x ^ 2 ∂μ + ∫ (x : ℝ), f x ^ 2 ∂μ - (2 * ∫ (x : ℝ), f x ∂μ) * ∫ (x : ℝ), f x ∂μ ≤ ∫ (x : ℝ), (x - r) * F x ∂μ + ∫ (x : ℝ), (x - r) * F x ∂μ - (∫ (x : ℝ), F x ∂μ) * 0
  simp only [PI,μ] at this S ⊢; linarith
def e3 (p : ℝ×ℝ×ℝ) : Space := !₂[p.1,p.2.1,p.2.2]
@[fun_prop] lemma e3c : Continuous e3 := by unfold e3; fun_prop
lemma e3i (f : Space → ℝ) : ∫ p,f (e3 p)=∫ x,f x := …  -- left out, as it's proved elsewhere
lemma po3 {f} (h : Ts f) {a} (ha : 0<a) (R) : ∫ x,ga a R x*f x^2 ≤ (∫ x,ga a R x*f x)^2/vol a+(∫ x,ga a R x*gd f x)/(2*a) := by
  obtain ⟨v,V⟩ : ∃ v : NNReal,(v:ℝ)=1/(2*a) := ⟨⟨1/(2*a),by positivity⟩,rfl⟩
  have hv : v≠0 := by rw [←NNReal.coe_ne_zero,V]; /-> ⊢ 1 / (2 * a) ≠ 0 -/ positivity
  let μ k := gaussianReal (R k) v
  have L (k : Fin 3) (u : ℝ → Space) (e : ∀ t,u t=u 0+t • ek k) : PI (μ k) (fun t => f (u t)) (fun t => v*fderiv ℝ f (u t) (ek k)^2) := by
    generalize u 0=c at e; simp only [e]
    --> c : Space;  e : ∀ (t : ℝ), u t = c + t • ek k
    --> ⊢ PI (μ ↑k) (fun t => f (c + t • ek k)) fun t => ↑v * (fderiv ℝ f (c + t • ek k)) (ek k) ^ 2
    have T : Ts (fun t : ℝ => f (c+t • ek k)) := ⟨h.1.comp (by fun_prop),h.2.comp_isClosedEmbedding ((Homeomorph.addLeft c).isClosedEmbedding.comp (isClosedEmbedding_smul_left (by simp [ek])))⟩
    have D (t : ℝ) := ((h.df _).hasFDerivAt.comp_hasDerivAt t (((hasDerivAt_id' t).smul_const (ek k)).const_add c)).deriv
    --> D : ∀ (t : ℝ), deriv (f ∘ fun x => c + x • ek k) t = (fderiv ℝ f (c + t • ek k)) (1 • ek k)
    simp only [comp_def,one_smul] at D
    --> D : ∀ (t : ℝ), deriv (fun x => f (c + x • ek k)) t = (fderiv ℝ f (c + t • ek k)) (ek k)
    simpa only [D] using po1 T (R k) v hv
  have B (k) := ((bc v).mul (h.d (ek k)).b.sq).cp e3
  --> B : ∀ (k : Fin 3), BC fun x => ↑v * (fderiv ℝ f (e3 x)) (ek k) ^ 2
  have b := h.b.cp e3
  --> b : BC fun x => f (e3 x)
  have P := tens (μ 0) ((μ 1).prod (μ 2)) b (B 0) ((B 1).add (B 2))
    (fun y => L 0 (fun t => e3 (t,y)) (fun t => by ext i; /-> y : ℝ × ℝ;  t : ℝ;  i : Fin 3  ⊢ (e3 (t, y)).ofLp i = (e3 (0, y) + t • ek 0).ofLp i -/ fin_cases i <;> simp [e3]))
    (fun x => tens (μ 1) (μ 2) (b.cp (fun y => (x,y))) ((B 1).cp (fun y => (x,y))) ((B 2).cp (fun y => (x,y)))
      (fun y => L 1 (fun t => e3 (x,t,y)) (fun t => by ext i; /-> x y t : ℝ;  i : Fin 3  ⊢ (e3 (x, t, y)).ofLp i = (e3 (x, 0, y) + t • ek 1).ofLp i -/ fin_cases i <;> simp [e3]))
      (fun y => L 2 (fun t => e3 (x,y,t)) (fun t => by ext i; /-> x y t : ℝ;  i : Fin 3  ⊢ (e3 (x, y, t)).ofLp i = (e3 (x, y, 0) + t • ek 2).ofLp i -/ fin_cases i <;> simp [e3])))
  --> P : PI ((μ 0).prod ((μ 1).prod (μ 2))) (fun x => f (e3 x)) fun z => ↑v * (fderiv ℝ f (e3 z)) (ek 0) ^ 2 + (↑v * (fderiv ℝ f (e3 z)) (ek 1) ^ 2 + ↑v * (fderiv ℝ f (e3 z)) (ek 2) ^ 2)
  have I (g : Space → ℝ) : ∫ p,g (e3 p) ∂(μ 0).prod ((μ 1).prod (μ 2))=(∫ x,ga a R x*g x)/vol a := by
    simp only [μ,gaussianReal_of_var_ne_zero _ hv]
    --> ⊢ ∫ (p : ℝ × ℝ × ℝ), g (e3 p) ∂(ℙ.withDensity (gaussianPDF (R 0) v)).prod ((ℙ.withDensity (gaussianPDF (R 1) v)).prod (ℙ.withDensity (gaussianPDF (R 2) v))) = …
    rw [prod_withDensity (by fun_prop) (by fun_prop),prod_withDensity (by fun_prop) (by fun_prop),integral_withDensity_eq_integral_toReal_smul (by fun_prop) (.of_forall fun _ => by unfold gaussianPDF; finiteness),←e3i,←integral_div]
    --> ⊢ ∫ (x : ℝ × ℝ × ℝ), (gaussianPDF (R 0) v x.1 * (gaussianPDF (R 1) v x.2.1 * gaussianPDF (R 2) v x.2.2)).toReal • g (e3 x) ∂ℙ.prod (ℙ.prod ℙ) = ∫ (a_1 : ℝ × ℝ × ℝ), ga a R (e3 a_1) * g (e3 a_1) / vol a
    refine integral_congr_ae (.of_forall fun p => ?_)
    --> p : ℝ × ℝ × ℝ  ⊢ (fun x => …) p = (fun a_1 => …) p
    have e (r x) : gaussianPDFReal r v x=(√(Real.pi/a))⁻¹*Real.exp (-a*(x-r)^2) := by
      simp only [gaussianPDFReal,V]; congr 2
      --> ⊢ √(2 * Real.pi * (1 / (2 * a))) = √(Real.pi / a)
      · congr 1; /-> ⊢ 2 * Real.pi * (1 / (2 * a)) = Real.pi / a -/ field_simp
      --> ⊢ -(x - r) ^ 2 / (2 * (1 / (2 * a))) = -a * (x - r) ^ 2
      · field_simp
    simp [e,ga,ds3,show ∀ x,co x 0=x 0 from fun _ => rfl,show ∀ x,co x 1=x 1 from fun _ => rfl,show ∀ x,co x 2=x 2 from fun _ => rfl,e3,vol,mul_add,Real.exp_add]; /-> ⊢ (√(Real.pi / a))⁻¹ * Real.exp (-(a * (p.1 - R 0) ^ 2)) * ((√(Real.pi / a))⁻¹ * Real.exp (-(a * (p.2.1 - R 1) ^ 2)) * ((√(Real.pi / a))⁻¹ * Real.exp (-(a * (p.2.2 - R 2) ^ 2)))) * g !₂[p.1, p.2.1, p.2.2] = Real.exp (-(a * (p.1 - R 0) ^ 2)) * Real.exp (-(a * (p.2.1 - R 1) ^ 2)) * Real.exp (-(a * (p.2.2 - R 2) ^ 2)) * g !₂[p.1, p.2.1, p.2.2] / √(Real.pi / a) ^ 3 -/ ring
  have J := I (fun x => v*gd f x)
  --> J : ∫ (p : ℝ × ℝ × ℝ), ↑v * gd f (e3 p) ∂(μ 0).prod ((μ 1).prod (μ 2)) = (∫ (x : Space), ga a R x * (↑v * gd f x)) / vol a
  conv_rhs at J => simp only [mul_left_comm _ (v:ℝ),integral_const_mul]
  --> J : … = (↑v * ∫ (a_1 : Space), ga a R a_1 * gd f a_1) / vol a
  conv_lhs at J => simp only [gd,Fin.sum_univ_three,mul_add,add_assoc]
  --> J : ∫ (p : ℝ × ℝ × ℝ), ↑v * (fderiv ℝ f (e3 p)) (ek 0) ^ 2 + (↑v * (fderiv ℝ f (e3 p)) (ek 1) ^ 2 + ↑v * (fderiv ℝ f (e3 p)) (ek 2) ^ 2) ∂(μ 0).prod ((μ 1).prod (μ 2)) = …
  simp only [PI] at P
  --> P : ∫ (x : ℝ × ℝ × ℝ), f (e3 x) ^ 2 ∂(μ 0).prod ((μ 1).prod (μ 2)) ≤ (∫ (x : ℝ × ℝ × ℝ), f (e3 x) ∂(μ 0).prod ((μ 1).prod (μ 2))) ^ 2 + ∫ (x : ℝ × ℝ × ℝ), ↑v * (fderiv ℝ f (e3 x)) (ek 0) ^ 2 + (↑v * (fderiv ℝ f (e3 x)) (ek 1) ^ 2 + ↑v * (fderiv ℝ f (e3 x)) (ek 2) ^ 2) ∂(μ 0).prod ((μ 1).prod (μ 2))
  rw [J,I f,I (fun x => f x^2),V] at P
  --> P : (∫ (x : Space), ga a R x * f x ^ 2) / vol a ≤ ((∫ (x : Space), ga a R x * f x) / vol a) ^ 2 + (1 / (2 * a) * ∫ (a_1 : Space), ga a R a_1 * gd f a_1) / vol a
  have w := vp ha
  --> w : 0 < vol a
  rw [div_le_iff₀ w] at P
  --> P : ∫ (x : Space), ga a R x * f x ^ 2 ≤ (… + …) * vol a
  refine P.trans_eq ?_; /-> ⊢ (((∫ (x : Space), ga a R x * f x) / vol a) ^ 2 + (1 / (2 * a) * ∫ (a_1 : Space), ga a R a_1 * gd f a_1) / vol a) * vol a = … -/ field_simp
end
section
lemma ex2 {z : ℝ} (h : |z|≤1) : Real.exp z≤1+z+3/4*z^2 := by
  have := (le_abs_self _).trans (Real.exp_bound h (n:=2) (by norm_num))
  --> this : Real.exp z - ∑ m ∈ range 2, z ^ m / ↑m.factorial ≤ |z| ^ 2 * (↑(Nat.succ 2) / (↑(Nat.factorial 2) * ↑2))
  norm_num [sum_range_succ] at this; /-> this : Real.exp z ≤ z ^ 2 * (3 / 4) + (1 + z) -/ linarith
lemma dn (y) : 0≤damp y := by unfold damp; /-> ⊢ 0 ≤ if y ≤ 1 then 1 / (1 + 3 / 16 * y ^ 2) else 0 -/ split_ifs <;> positivity
lemma vn (c a d h) : 0≤vx c a d h := by
  unfold vx; have := dn (a*h*(2*|d|+h)); /-> this : 0 ≤ damp (a * h * (2 * |d| + h))  ⊢ 0 ≤ Real.exp (-a * d ^ 2) * if 0 ≤ c then damp (a * h * (2 * |d| + h)) else Real.exp (a * h ^ 2 / 4) -/ split_ifs <;> positivity
lemma chord (c : ℝ) {a h t : ℝ} (d : ℝ) (A : 0≤a) (H : 0≤h) (T : 0≤t) (U : 0≤1-t) :
    c*((1-t)*vx c a d h+t*vx c a (d+h) h)≤c*Real.exp (-a*(d+t*h)^2) := by
  by_cases C : 0≤c
  --> C : 0 ≤ c
  · apply mul_le_mul_of_nonneg_left _ C
    --> ⊢ (1 - t) * vx c a d h + t * vx c a (d + h) h ≤ Real.exp (-a * (d + t * h) ^ 2)
    obtain ⟨y,Y⟩ : ∃ y,y=a*h*(2*d+h) := ⟨_,rfl⟩
    have K (e s : ℝ) (S : |s|≤1) (l : |2*d+h|≤2*|e|+h) (m : -a*e^2≤ -a*(d+t*h)^2+s*y) : vx c a e h≤Real.exp (-a*(d+t*h)^2)*(1+s*y+3/4*(s*y)^2)*(1/(1+3/16*y^2)) := by
      have p : 0≤1+s*y+3/4*(s*y)^2 := by linarith [sq_nonneg (s*y+2/3)]
      have q : |y|≤a*h*(2*|e|+h) := by rw [Y,abs_mul,abs_of_nonneg (mul_nonneg A H)]; /-> ⊢ a * h * |2 * d + h| ≤ a * h * (2 * |e| + h) -/ gcongr
      simp only [vx,if_pos C,damp]; split_ifs with w
      --> w : a * h * (2 * |e| + h) ≤ 1
      --> ⊢ Real.exp (-a * e ^ 2) * (1 / (1 + 3 / 16 * (a * h * (2 * |e| + h)) ^ 2)) ≤ …
      · refine mul_le_mul ((Real.exp_le_exp.2 m).trans ?_) ?_ (by positivity) (by positivity)
        --> ⊢ Real.exp (-a * (d + t * h) ^ 2 + s * y) ≤ Real.exp (-a * (d + t * h) ^ 2) * (1 + s * y + 3 / 4 * (s * y) ^ 2)
        · rw [Real.exp_add]; gcongr; apply ex2; rw [abs_mul]; /-> ⊢ |s| * |y| ≤ 1 -/ exact mul_le_one₀ S (abs_nonneg _) (q.trans w)
        --> ⊢ 1 / (1 + 3 / 16 * (a * h * (2 * |e| + h)) ^ 2) ≤ 1 / (1 + 3 / 16 * y ^ 2)
        · rw [←sq_abs y]; /-> ⊢ 1 / (1 + 3 / 16 * (a * h * (2 * |e| + h)) ^ 2) ≤ 1 / (1 + 3 / 16 * |y| ^ 2) -/ gcongr
      --> w : ¬a * h * (2 * |e| + h) ≤ 1  ⊢ Real.exp (-a * e ^ 2) * 0 ≤ …
      · rw [mul_zero]; /-> ⊢ 0 ≤ Real.exp (-a * (d + t * h) ^ 2) * (1 + s * y + 3 / 4 * (s * y) ^ 2) * (1 / (1 + 3 / 16 * y ^ 2)) -/ positivity
    have p := K d t (by grind) (by grind) (by rw [Y]; /-> ⊢ -a * d ^ 2 ≤ -a * (d + t * h) ^ 2 + t * (a * h * (2 * d + h)) -/ linarith [show 0≤a*h^2*t*(1-t) by positivity])
    --> p : vx c a d h ≤ Real.exp (-a * (d + t * h) ^ 2) * (1 + t * y + 3 / 4 * (t * y) ^ 2) * (1 / (1 + 3 / 16 * y ^ 2))
    have q := K (d+h) (t-1) (by grind) (by grind) (by rw [Y]; /-> ⊢ -a * (d + h) ^ 2 ≤ -a * (d + t * h) ^ 2 + (t - 1) * (a * h * (2 * d + h)) -/ linarith [show 0≤a*h^2*t*(1-t) by positivity])
    --> q : vx c a (d + h) h ≤ Real.exp (-a * (d + t * h) ^ 2) * (1 + (t - 1) * y + 3 / 4 * ((t - 1) * y) ^ 2) * (1 / (1 + 3 / 16 * y ^ 2))
    grw [p,q]; field_simp; /-> ⊢ 16 * ((1 - t) * ((1 + t * y) * 4 + t ^ 2 * y ^ 2 * 3) + t * (4 * (1 + y * (t - 1)) + y ^ 2 * 3 * (t - 1) ^ 2)) ≤ 4 * (16 + y ^ 2 * 3) -/ nlinarith only [sq_nonneg (y*(2*t-1))]
  --> C : ¬0 ≤ c
  · apply mul_le_mul_of_nonpos_left _ (le_of_not_ge C)
    --> ⊢ Real.exp (-a * (d + t * h) ^ 2) ≤ (1 - t) * vx c a d h + t * vx c a (d + h) h
    simp only [vx,if_neg C,←Real.exp_add]
    --> ⊢ Real.exp (-a * (d + t * h) ^ 2) ≤ (1 - t) * Real.exp (-a * d ^ 2 + a * h ^ 2 / 4) + t * Real.exp (-a * (d + h) ^ 2 + a * h ^ 2 / 4)
    refine le_trans ?_ (convexOn_exp.2 (Set.mem_univ _) (Set.mem_univ _) U T (by ring))
    --> ⊢ Real.exp (-a * (d + t * h) ^ 2) ≤ Real.exp ((1 - t) • (-a * d ^ 2 + a * h ^ 2 / 4) + t • (-a * (d + h) ^ 2 + a * h ^ 2 / 4))
    simp only [smul_eq_mul,Real.exp_le_exp]; /-> ⊢ -a * (d + t * h) ^ 2 ≤ (1 - t) * (-a * d ^ 2 + a * h ^ 2 / 4) + t * (-a * (d + h) ^ 2 + a * h ^ 2 / 4) -/ linarith [show 0≤a*h^2*(2*t-1)^2 by positivity]
lemma cell (g : ℕ → ℝ) (x : ℝ) (n : ℕ) (N : 0<n) (l : g 0≤x) (u : x≤g n) : ∃ i<n,g i≤x ∧ x≤g (i+1) := by
  induction n,N using Nat.le_induction with
  | base => exact ⟨0,by simp,l,u⟩
  | succ n _ ih =>
    rcases le_total x (g n) with h|h
    · obtain ⟨i,a,b⟩ := ih h; exact ⟨i,by omega,b⟩
    · exact ⟨n,by omega,h,u⟩
lemma axis (t k : ℕ) (s : Finset ℕ) (w : ℕ → ℝ) (r x : ℝ) (W : ∀ j,0≤w j) (A : ∀ j ∈ s,0≤FA (tq t) j) (N : 0<tn t) (L : lo t k<hi t k) (X : lo t k≤x ∧ x≤hi t k)
    (H : ∀ i≤tn t,r≤∑ j ∈ s,w j*(FC (tq t) j*ww t k i j)) : r≤∑ j ∈ s,w j*(FC (tq t) j*Real.exp (-FA (tq t) j*(x-FR (tq t) j k)^2)) := by
  unfold ww at H
  --> H : ∀ i ≤ tn t, r ≤ ∑ j ∈ s, w j * (FC (tq t) j * vx (FC (tq t) j) (FA (tq t) j) (lo t k + ↑i * ((hi t k - lo t k) / ↑(tn t)) - FR (tq t) j k) ((hi t k - lo t k) / ↑(tn t)))
  set h := (hi t k-lo t k)/tn t with e
  have p : 0<h := div_pos (sub_pos.2 L) (by positivity)
  obtain ⟨i,I,l,u⟩ := cell (fun i => lo t k+i*h) x _ N (by simpa using X.1) (by simp only [e]; rw [mul_div_cancel₀ _ (by positivity)]; /-> ⊢ x ≤ lo t k + (hi t k - lo t k) -/ linarith)
  --> i : ℕ;  I : i < tn t;  l : lo t k + ↑i * h ≤ x;  u : x ≤ lo t k + ↑(i + 1) * h
  clear_value h
  obtain ⟨z,rfl⟩ : ∃ z,x=lo t k+i*h+z*h := ⟨(x-lo t k-i*h)/h,by field_simp; /-> ⊢ x = lo t k + ↑i * h + (x - lo t k - ↑i * h) -/ ring⟩
  --> ⊢ r ≤ ∑ j ∈ s, w j * (FC (tq t) j * Real.exp (-FA (tq t) j * (lo t k + ↑i * h + z * h - FR (tq t) j k) ^ 2))
  push_cast at l u
  --> u : lo t k + ↑i * h + z * h ≤ lo t k + (↑i + 1) * h
  have T : 0≤z := by nlinarith
  have U : 0≤1-z := by nlinarith
  refine le_trans (le_trans (by linarith) (add_le_add (mul_le_mul_of_nonneg_left (H i I.le) U) (mul_le_mul_of_nonneg_left (H (i+1) I) T))) ?_
  --> ⊢ (1 - z) * ∑ j ∈ s, w j * (FC (tq t) j * vx (FC (tq t) j) (FA (tq t) j) (lo t k + ↑i * h - FR (tq t) j k) h) + z * ∑ j ∈ s, w j * (FC (tq t) j * vx (FC (tq t) j) (FA (tq t) j) (lo t k + ↑(i + 1) * h - FR (tq t) j k) h) ≤ …
  simp only [mul_sum,←sum_add_distrib]; refine sum_le_sum fun j J => ?_
  --> j : ℕ;  J : j ∈ s  ⊢ (1 - z) * (w j * …) + z * (w j * …) ≤ …
  have := mul_le_mul_of_nonneg_left (chord (FC (tq t) j) (lo t k+i*h-FR (tq t) j k) (A j J) p.le T U) (W j)
  --> this : w j * (FC (tq t) j * ((1 - z) * vx (FC (tq t) j) (FA (tq t) j) (lo t k + ↑i * h - FR (tq t) j k) h + z * vx (FC (tq t) j) (FA (tq t) j) (lo t k + ↑i * h - FR (tq t) j k + h) h)) ≤ w j * (FC (tq t) j * Real.exp (-FA (tq t) j * (lo t k + ↑i * h - FR (tq t) j k + z * h) ^ 2))
  push_cast; ring_nf at this ⊢; exact this
def FF (q : ℕ) (x : Space) := FZ q+∑ j ∈ range (FN q),FC q j*ga (FA q j) (FR q j) x
lemma lf (F : Facts) (t x) (T : t<nT) (Q : tq t<kn 0+2) (N : 0<tn t) (X : ∀ k<3,lo t k≤co x k ∧ co x k≤hi t k) : 0≤FF (tq t) x := by
  obtain ⟨L,I,M,Z⟩ := (f16 F t T).resolve_left N.ne'
  --> L : ∀ k < 3, lo t k < hi t k;  I : ∀ j < nb t, ix t j < FN (tq t)
  --> M : ∀ j < nb t - 1, ix t j < ix t (j + 1);  Z : leaf t = 0
  have mo (i j) (h : i<j) : j<nb t → ix t i< ix t j := by
    induction j,h using Nat.le_induction with
    --> ⊢ i.succ < nb t → ix t i < ix t i.succ
    | base => exact fun _ => M i (by omega)
    --> hmn✝ : i.succ ≤ j;  ih : j < nb t → ix t i < ix t j  ⊢ j + 1 < nb t → ix t i < ix t (j + 1)
    | succ j _ ih => exact fun _ => (ih (by omega)).trans (M j (by omega))
  let s := (range (nb t)).image (ix t)
  have S (f : ℕ → ℝ) : ∑ j ∈ s,f j=∑ j ∈ range (nb t),f (ix t j) := sum_image (StrictMonoOn.injOn fun i _ j J h => mo i j h (mr J))
  have ss : s ⊆ range (FN (tq t)) := image_subset_iff.2 fun j J => mem_range.2 (I j (mr J))
  have A (j) (J : j ∈ s) := (f7 F _ Q j (mr (ss J))).1
  --> A : ∀ j ∈ s, 0 ≤ FA (tq t) j
  let r := -(FZ (tq t)+∑ j ∈ range (FN (tq t)),far t j-∑ j ∈ s,far t j)
  let E k j := Real.exp (-FA (tq t) j*(co x k-FR (tq t) j k)^2)
  have ep (k j) : 0≤E k j := Real.exp_nonneg _
  have ax (k) (K : k<3) (w W) := axis t k s w r (co x k) W A N (L k K) (X k K)
  --> ax : ∀ k < 3, ∀ (w : ℕ → ℝ), (∀ (j : ℕ), 0 ≤ w j) → (∀ i ≤ tn t, r ≤ ∑ j ∈ s, w j * (FC (tq t) j * ww t k i j)) → r ≤ ∑ j ∈ s, w j * (FC (tq t) j * Real.exp (-FA (tq t) j * (co x k - FR (tq t) j k) ^ 2))
  have P : r≤∑ j ∈ s,FC (tq t) j*ga (FA (tq t) j) (FR (tq t) j) x := by
    refine (ax 0 (by omega) (fun j => E 1 j*E 2 j) (fun j => mul_nonneg (ep ..) (ep ..)) fun a ha => ?_).trans_eq (by scs; simp only [ga,ds3,mul_add,Real.exp_add,E]; /-> x✝ : x✝¹ ∈ s  ⊢ Real.exp (-FA (tq t) x✝¹ * (co x 1 - FR (tq t) x✝¹ 1) ^ 2) * Real.exp (-FA (tq t) x✝¹ * (co x 2 - FR (tq t) x✝¹ 2) ^ 2) * (FC (tq t) x✝¹ * Real.exp (-FA (tq t) x✝¹ * (co x 0 - FR (tq t) x✝¹ 0) ^ 2)) = FC (tq t) x✝¹ * (Real.exp (-FA (tq t) x✝¹ * (co x 0 - FR (tq t) x✝¹ 0) ^ 2) * Real.exp (-FA (tq t) x✝¹ * (co x 1 - FR (tq t) x✝¹ 1) ^ 2) * Real.exp (-FA (tq t) x✝¹ * (co x 2 - FR (tq t) x✝¹ 2) ^ 2)) -/ ac_rfl)
    --> a : ℕ;  ha : a ≤ tn t  ⊢ r ≤ ∑ j ∈ s, E 1 j * E 2 j * (FC (tq t) j * ww t 0 a j)
    refine (ax 1 (by omega) (fun j => ww t 0 a j*E 2 j) (fun j => mul_nonneg (vn ..) (ep ..)) fun b hb => ?_).trans_eq (by scs; simp only [E]; /-> x✝ : x✝¹ ∈ s  ⊢ ww t 0 a x✝¹ * Real.exp (-FA (tq t) x✝¹ * (co x 2 - FR (tq t) x✝¹ 2) ^ 2) * (FC (tq t) x✝¹ * Real.exp (-FA (tq t) x✝¹ * (co x 1 - FR (tq t) x✝¹ 1) ^ 2)) = Real.exp (-FA (tq t) x✝¹ * (co x 1 - FR (tq t) x✝¹ 1) ^ 2) * Real.exp (-FA (tq t) x✝¹ * (co x 2 - FR (tq t) x✝¹ 2) ^ 2) * (FC (tq t) x✝¹ * ww t 0 a x✝¹) -/ ring)
    --> b : ℕ;  hb : b ≤ tn t  ⊢ r ≤ ∑ j ∈ s, ww t 0 a j * E 2 j * (FC (tq t) j * ww t 1 b j)
    refine (ax 2 (by omega) (fun j => ww t 0 a j*ww t 1 b j) (fun j => mul_nonneg (vn ..) (vn ..)) fun c hc => ?_).trans_eq (by scs; simp only [E]; /-> x✝ : x✝¹ ∈ s  ⊢ ww t 0 a x✝¹ * ww t 1 b x✝¹ * (FC (tq t) x✝¹ * Real.exp (-FA (tq t) x✝¹ * (co x 2 - FR (tq t) x✝¹ 2) ^ 2)) = ww t 0 a x✝¹ * Real.exp (-FA (tq t) x✝¹ * (co x 2 - FR (tq t) x✝¹ 2) ^ 2) * (FC (tq t) x✝¹ * ww t 1 b x✝¹) -/ ring)
    --> c : ℕ;  hc : c ≤ tn t  ⊢ r ≤ ∑ j ∈ s, ww t 0 a j * ww t 1 b j * (FC (tq t) j * ww t 2 c j)
    simp only [leaf,sum_eq_zero_iff,mem_range,Nat.lt_succ_iff,ite_eq_left_iff,one_ne_zero,imp_false,not_not] at Z
    --> Z : ∀ i ≤ tn t, ∀ i_1 ≤ tn t, ∀ i_2 ≤ tn t, 0 ≤ FZ (tq t) + ∑ j ∈ range (FN (tq t)), far t j - ∑ j ∈ range (nb t), far t (ix t j) + ∑ x ∈ range (nb t), FC (tq t) (ix t x) * ww t 0 i (ix t x) * ww t 1 i_1 (ix t x) * ww t 2 i_2 (ix t x)
    have := Z a ha b hb c hc
    --> this : 0 ≤ FZ (tq t) + ∑ j ∈ range (FN (tq t)), far t j - ∑ j ∈ range (nb t), far t (ix t j) + ∑ x ∈ range (nb t), FC (tq t) (ix t x) * ww t 0 a (ix t x) * ww t 1 b (ix t x) * ww t 2 c (ix t x)
    simp only [r,S]; simp only [mul_comm,mul_left_comm,mul_assoc] at this ⊢; /-> this : 0 ≤ … + ∑ x ∈ range (nb t), FC (tq t) (ix t x) * (ww t 0 a (ix t x) * (ww t 1 b (ix t x) * ww t 2 c (ix t x)))  ⊢ -(FZ (tq t) + ∑ j ∈ range (FN (tq t)), far t j - ∑ j ∈ range (nb t), far t (ix t j)) ≤ ∑ x ∈ range (nb t), FC (tq t) (ix t x) * (ww t 0 a (ix t x) * (ww t 1 b (ix t x) * ww t 2 c (ix t x))) -/ linarith
  have := sum_le_sum_of_subset_of_nonneg (f:=fun j => FC (tq t) j*ga (FA (tq t) j) (FR (tq t) j) x-far t j) ss (fun j J _ => by
    --> j : ℕ;  J : j ∈ range (FN (tq t));  x✝ : j ∉ s
    --> ⊢ 0 ≤ FC (tq t) j * ga (FA (tq t) j) (FR (tq t) j) x - far t j
    rw [sub_nonneg]; unfold far ga; split_ifs with c
    --> c : 0 ≤ FC (tq t) j  ⊢ 0 ≤ FC (tq t) j * Real.exp (-FA (tq t) j * ds (co x) (FR (tq t) j))
    · positivity
    --> c : ¬0 ≤ FC (tq t) j
    --> ⊢ FC (tq t) j * Real.exp (-FA (tq t) j * ∑ k ∈ range 3, max 0 (max (lo t k - FR (tq t) j k) (FR (tq t) j k - hi t k)) ^ 2) ≤ FC (tq t) j * Real.exp (-FA (tq t) j * ds (co x) (FR (tq t) j))
    refine mul_le_mul_of_nonpos_left (Real.exp_le_exp.2 (mul_le_mul_of_nonpos_left (sum_le_sum fun k K => ?_) (neg_nonpos.2 (f7 F _ Q j (mr J)).1))) (le_of_not_ge c)
    --> k : ℕ;  K : k ∈ range 3
    --> ⊢ max 0 (max (lo t k - FR (tq t) j k) (FR (tq t) j k - hi t k)) ^ 2 ≤ (co x k - FR (tq t) j k) ^ 2
    have := X k (mr K); rw [sq_le_sq]; clear * - this; /-> this : lo t k ≤ co x k ∧ co x k ≤ hi t k  ⊢ |max 0 (max (lo t k - FR (tq t) j k) (FR (tq t) j k - hi t k))| ≤ |co x k - FR (tq t) j k| -/ grind)
  --> this : ∑ i ∈ s, (FC (tq t) i * ga (FA (tq t) i) (FR (tq t) i) x - far t i) ≤ ∑ i ∈ range (FN (tq t)), (FC (tq t) i * ga (FA (tq t) i) (FR (tq t) i) x - far t i)
  simp only [sum_sub_distrib,r,FF] at this P ⊢; /-> P : -(FZ (tq t) + ∑ j ∈ range (FN (tq t)), far t j - ∑ j ∈ s, far t j) ≤ …;  this : ∑ x_1 ∈ s, FC (tq t) x_1 * ga (FA (tq t) x_1) (FR (tq t) x_1) x - ∑ x ∈ s, far t x ≤ ∑ x_1 ∈ range (FN (tq t)), FC (tq t) x_1 * ga (FA (tq t) x_1) (FR (tq t) x_1) x - ∑ x ∈ range (FN (tq t)), far t x  ⊢ 0 ≤ FZ (tq t) + ∑ j ∈ range (FN (tq t)), FC (tq t) j * ga (FA (tq t) j) (FR (tq t) j) x -/ linarith
lemma tree (F : Facts) (t x) (T : t<nT) (Q : tq t<kn 0+2) (X : ∀ k<3,lo t k≤co x k ∧ co x k≤hi t k) : 0≤FF (tq t) x := by
  rcases f9 F t T with N|⟨a,b,c,d,e,f,g,h⟩
  --> N : 0 < tn t
  · exact lf F t x T Q N X
  --> a : t < tl t;  b : tl t < nT;  c : t < tr t;  d : tr t < nT;  e : tq (tl t) = tq t
  --> f : tq (tr t) = tq t;  g : lo (tr t) (tk t) ≤ hi (tl t) (tk t)
  --> h : ∀ k < 3, lo (tl t) k ≤ lo t k ∧ hi t k ≤ hi (tr t) k ∧ (k = tk t ∨ hi t k ≤ hi (tl t) k ∧ lo (tr t) k ≤ lo t k)
  by_cases l : co x (tk t)≤hi (tl t) (tk t)
  --> l : co x (tk t) ≤ hi (tl t) (tk t)
  · rw [←e]; /-> ⊢ 0 ≤ FF (tq (tl t)) x -/ exact tree F (tl t) x b (by omega) fun k K => by have := X k K; have := h k K; /-> k : ℕ;  K : k < 3;  this✝ : lo t k ≤ co x k ∧ co x k ≤ hi t k;  this : lo (tl t) k ≤ lo t k ∧ hi t k ≤ hi (tr t) k ∧ (k = tk t ∨ hi t k ≤ hi (tl t) k ∧ lo (tr t) k ≤ lo t k)  ⊢ lo (tl t) k ≤ co x k ∧ co x k ≤ hi (tl t) k -/ grind
  --> l : ¬co x (tk t) ≤ hi (tl t) (tk t)
  · rw [←f]; /-> ⊢ 0 ≤ FF (tq (tr t)) x -/ exact tree F (tr t) x d (by omega) fun k K => by have := X k K; have := h k K; /-> k : ℕ;  K : k < 3;  this✝ : lo t k ≤ co x k ∧ co x k ≤ hi t k;  this : lo (tl t) k ≤ lo t k ∧ hi t k ≤ hi (tr t) k ∧ (k = tk t ∨ hi t k ≤ hi (tl t) k ∧ lo (tr t) k ≤ lo t k)  ⊢ lo (tr t) k ≤ co x k ∧ co x k ≤ hi (tr t) k -/ grind
termination_by nT-t
lemma ffn (F : Facts) (q) (Q : q<kn 0+2) (x) : 0≤FF q x := by
  obtain ⟨a,b,c,d⟩ := f8 F q Q
  --> a : q < nT;  b : tq q = q;  c : ∀ k < 3, lo q k ≤ -64 ∧ 64 ≤ hi q k
  --> d : 0 ≤ FZ q + ∑ j ∈ range (FN q), min 0 (FC q j) * Real.exp (-FA q j * 2304)
  by_cases h : ∀ k<3,|co x k|≤64
  --> h : ∀ k < 3, |co x k| ≤ 64
  · rw [←b]; /-> ⊢ 0 ≤ FF (tq q) x -/ exact tree F q x a (by omega) fun k K => by have := h k K; have := c k K; /-> k : ℕ;  K : k < 3;  this✝ : |co x k| ≤ 64;  this : lo q k ≤ -64 ∧ 64 ≤ hi q k  ⊢ lo q k ≤ co x k ∧ co x k ≤ hi q k -/ grind
  --> h : ¬∀ k < 3, |co x k| ≤ 64
  push Not at h; obtain ⟨k,K,h⟩ := h
  --> k : ℕ;  K : k < 3;  h : 64 < |co x k|
  refine d.trans (add_le_add le_rfl (sum_le_sum fun j J => ?_))
  --> j : ℕ;  J : j ∈ range (FN q)
  --> ⊢ min 0 (FC q j) * Real.exp (-FA q j * 2304) ≤ FC q j * ga (FA q j) (FR q j) x
  obtain ⟨A,R⟩ := f7 F q Q j (mr J)
  --> A : 0 ≤ FA q j;  R : ∀ k < 3, |FR q j k| ≤ 16
  have : 2304≤ds (co x) (FR q j) := by
    refine le_trans ?_ (single_le_sum (fun _ _ => sq_nonneg _) (mem_range.2 K))
    --> ⊢ 2304 ≤ (co x k - FR q j k) ^ 2
    have := R k K; rw [←sq_abs]; /-> this : |FR q j k| ≤ 16  ⊢ 2304 ≤ |co x k - FR q j k| ^ 2 -/ nlinarith [abs_sub_abs_le_abs_sub (co x k) (FR q j k)]
  exact (mul_le_mul_of_nonpos_left (Real.exp_le_exp.2 (mul_le_mul_of_nonpos_left this (neg_nonpos.2 A))) (min_le_left _ _)).trans (mul_le_mul_of_nonneg_right (min_le_right _ _) (Real.exp_nonneg _))
lemma flat (n m : ℕ) (f : ℕ → ℕ → ℝ) : ∑ i ∈ range n,∑ j ∈ range m,f i j=∑ j ∈ range (n*m),f (j/m) (j%m) := by
  simp only [sum_range]; rw [←Fintype.sum_prod_type',←finProdFinEquiv.symm.sum_comp]; rfl
def th (g z) := ∑ p ∈ range 4,tc g p*ga (ta g p) (gR g) z
def Mx (x) := ∑ j ∈ range nM,xc j*ga (xa j) (xR j) x
def U1 (x) := ∑ l ∈ range nL,∑ p ∈ range 4,c1 l p*ga (a1 l p) (pR l p) x
def U2 (x) := ∑ g ∈ range nG,∑ p ∈ range 4,c2 g p*ga (a2 g p) (gR g) x
lemma wle (F : Facts) (x) : ∑ j ∈ range nM,xc j/(2*xa j)*ga (xa j) (xR j) x≤par 3 := by
  rw [←sub_nonneg,sub_eq_add_neg,←sum_neg_distrib]
  --> ⊢ 0 ≤ par 3 + ∑ x_1 ∈ range nM, -(xc x_1 / (2 * xa x_1) * ga (xa x_1) (xR x_1) x)
  refine (ffn F 1 (by omega) x).trans_eq (congrArg₂ (·+·) rfl ?_)
  --> ⊢ ∑ j ∈ range (FN 1), FC 1 j * ga (FA 1 j) (FR 1 j) x = …
  sc j J; /-> j : ℕ;  J : j ∈ range nM  ⊢ FC 1 j * ga (FA 1 j) (FR 1 j) x = -(xc j / (2 * xa j) * ga (xa j) (xR j) x) -/ simp [FC,FA,FR,ga,ds,show j<nM from mr J]
lemma thle (F : Facts) (s) (S : s<kn 0) (x) : ∑ g ∈ range nG with gs g=s,th g x≤1 := by
  have e (g) : (if gs g=s then th g x else 0)=∑ p ∈ range 4,if gs g=s then tc g p*ga (ta g p) (gR g) x else 0 := by split_ifs <;> simp [th]
  simp only [sum_filter,e]; rw [flat,←sub_nonneg,sub_eq_add_neg,←sum_neg_distrib]
  --> ⊢ 0 ≤ 1 + ∑ x_1 ∈ range (nG * 4), -if gs (x_1 / 4) = s then tc (x_1 / 4) (x_1 % 4) * ga (ta (x_1 / 4) (x_1 % 4)) (gR (x_1 / 4)) x else 0
  refine (ffn F (s+2) (by omega) x).trans_eq (congrArg₂ (·+·) (by simp [FZ]) ?_)
  --> ⊢ ∑ j ∈ range (FN (s + 2)), FC (s + 2) j * ga (FA (s + 2) j) (FR (s + 2) j) x = …
  refine sum_congr (by simp [FN]) fun j J => ?_
  --> j : ℕ;  J : j ∈ range (nG * 4)
  --> ⊢ … = -if gs (j / 4) = s then tc (j / 4) (j % 4) * ga (ta (j / 4) (j % 4)) (gR (j / 4)) x else 0
  simp [FC,FA,FR,ga,ds,mr J]
lemma zs : ∑ n ∈ range 13,nZ n=44 := by norm_num [sum_range_succ,nZ]
lemma kx (t x R) : KK t ‖x-pt R‖=kz t+∑ j ∈ range (kn t),kw t j*ga (ks t j) R x := by simp only [KK,nxp,ga]
lemma ule (F : Facts) (x) : ∑ n ∈ range 13,nZ n*KK 2 ‖x-pt (nR n)‖≤44*kz 2+par 2+Mx x+U1 x-U2 x := by
  have e : FF 0 x=par 2+(Mx x+(U1 x+(-U2 x+ -∑ j ∈ range (kn 2),∑ n ∈ range 13,nZ n*(kw 2 j*ga (ks 2 j) (nR n) x)))) := by
    simp only [U1,U2,Mx,flat,←sum_neg_distrib,FF,FN,FZ,if_true]
    rw [sum_range_add,sum_range_add,sum_range_add]
    refine congrArg₂ _ rfl (congrArg₂ _ ?_ (congrArg₂ _ ?_ (congrArg₂ _ ?_ ?_))) <;> sc j J <;>
      simp [FC,FA,FR,FC1,FA1,FR1,FC2,FA2,FR2,FC3,FA3,FR3,ga,ds,mr J,mul_assoc]
  rw [sum_comm] at e
  --> e : FF 0 x = par 2 + (Mx x + (U1 x + (-U2 x + -∑ y ∈ range 13, ∑ x_1 ∈ range (kn 2), nZ y * (kw 2 x_1 * ga (ks 2 x_1) (nR y) x))))
  simp only [kx,mul_add,sum_add_distrib,←sum_mul,zs]; simp only [mul_sum]
  --> ⊢ 44 * kz 2 + ∑ x_1 ∈ range 13, ∑ i ∈ range (kn 2), nZ x_1 * (kw 2 i * ga (ks 2 i) (nR x_1) x) ≤ …
  linarith [ffn F 0 (by omega) x]
lemma thn (F : Facts) (g) (G : g<nG) (z) : 0≤th g z := by
  obtain ⟨_,a,b,c⟩ := f5 F g G
  --> left✝ : gs g < kn 0;  a : 0 ≤ gb g;  b : 0 ≤ gt g;  c : 0 ≤ gu g
  have e (p) : ga (ta g p) (gR g) z=ga (gb g) (gR g) z^(p+1) := by
    simp only [ga,ta,←Real.exp_nat_mul]; congr 1; push_cast; /-> ⊢ -((↑p + 1) * gb g) * ds (co z) (gR g) = (↑p + 1) * (-gb g * ds (co z) (gR g)) -/ ring
  have p : 0≤ga (gb g) (gR g) z := Real.exp_nonneg _
  have q : ga (gb g) (gR g) z≤1 := by simp [ga,←nxp]; /-> ⊢ 0 ≤ gb g * ‖z - pt (gR g)‖ ^ 2 -/ positivity
  simp [th,e,sum_range_succ,tc]
  --> ⊢ gu g * ga (gb g) (gR g) z ^ 4 ≤ (gt g + 4 * gu g) * ga (gb g) (gR g) z + -(6 * gu g * ga (gb g) (gR g) z ^ 2) + 4 * gu g * ga (gb g) (gR g) z ^ 3
  linarith [mul_nonneg b p,mul_le_mul_of_nonneg_left (pow_le_one₀ (n:=4) (sub_nonneg.2 q) (by linarith)) c]
lemma gaa (a R z) : ga (a+a) R z=ga a R z*ga a R z := by simp only [ga,←Real.exp_add]; congr 1; /-> ⊢ -(a + a) * ds (co z) R = -a * ds (co z) R + -a * ds (co z) R -/ ring
lemma fib {n m} {u : ℕ → ℕ} (h : ∀ i<n,u i < m) (a b : ℕ → ℝ) : ∑ i ∈ range n,a i*b (u i)=∑ g ∈ range m,(∑ i ∈ range n with u i=g,a i)*b g := by
  rw [←sum_fiberwise_of_maps_to (g:=u) (t:=range m) fun i I => mem_range.2 (h i (mr I))]
  --> ⊢ ∑ j ∈ range m, ∑ i ∈ range n with u i = j, a i * b (u i) = …
  sc g G; rw [sum_mul]; sc i I; /-> g : ℕ;  G : g ∈ range m;  i : ℕ;  I : i ∈ {i ∈ range n | u i = g}  ⊢ a i * b (u i) = a i * b g -/ rw [(mem_filter.1 I).2]
lemma ons (F : Facts) (x : Fin 44 → Space) : ∑ i,U1 (x i)-∑ i,U2 (x i)-EC≤∑ i,∑ j ∈ Iio i,(KK 0 ‖x i-x j‖-kz 0) := by
  have sp (g) (G : g<nG) : 0<sg g := mul_pos two_pos (f0 F 0 (by omega) _ (f5 F g G).1).2
  have tp (g p) (G : g<nG) : 0≤ta g p := mul_nonneg (by positivity) (f5 F g G).2.1
  have pp (l p) (L : l<nL) : 0<pa l p := add_pos_of_nonneg_of_pos (tp _ _ (f6 F l L).1) (f6 F l L).2
  let m l z := mc l*ga (ma l) (mR l) z
  let M g z := ∑ l ∈ range nL with mg l=g,m l z
  let f g i z := ga (sg g) (co (x i)) z
  have e (l z) (L : l<nL) : m l z*th (mg l) z=∑ p ∈ range 4,pc l p*ga (pa l p) (pR l p) z := by
    rw [th,mul_sum]; sc p P
    --> p : ℕ;  P : p ∈ range 4
    --> ⊢ m l z * (tc (mg l) p * ga (ta (mg l) p) (gR (mg l)) z) = pc l p * ga (pa l p) (pR l p) z
    have : _=_*ga (pa l p) (pR l p) z := gm (pp l p L) (gR (mg l)) (mR l) z
    --> this : ga (ta (mg l) p) (gR (mg l)) z * ga (ma l) (mR l) z = ee (ta (mg l) p) (ma l) (ds (gR (mg l)) (mR l)) * ga (pa l p) (pR l p) z
    simp only [m,pc,ds] at this ⊢; /-> this : … = ee (ta (mg l) p) (ma l) (∑ k ∈ range 3, (gR (mg l) k - mR l k) ^ 2) * ga (pa l p) (pR l p) z  ⊢ mc l * ga (ma l) (mR l) z * … = tc (mg l) p * mc l * ee (ta (mg l) p) (ma l) (∑ k ∈ range 3, (gR (mg l) k - mR l k) ^ 2) * ga (pa l p) (pR l p) z -/ linear_combination tc (mg l) p*mc l*this
  have fb := fib fun l L => (f6 F l L).1
  --> fb : ∀ (a b : ℕ → ℝ), ∑ i ∈ range nL, a i * b (mg i) = ∑ g ∈ range nG, (∑ i ∈ range nL with mg i = g, a i) * b g
  have A (i) : HI volume (fun z => ∑ g ∈ range nG,M g z*(th g z*(2*om g*f g i z))) (U1 (x i)) := by
    refine (hs (range nL) fun l L => hs (range 4) fun p _ => (g2x (add_pos (pp l p (mr L)) (sp _ (f6 F l (mr L)).1)) (pR l p) (x i)).m (2*om (mg l)*pc l p)).c (fun z => ?_) (by simp only [U1,c1,a1,mul_assoc])
    --> z : Space
    --> ⊢ ∑ i_1 ∈ range nL, ∑ i_2 ∈ range 4, 2 * om (mg i_1) * pc i_1 i_2 * (ga (pa i_1 i_2) (pR i_1 i_2) z * ga (sg (mg i_1)) (co (x i)) z) = …
    simp only [M]; rw [←fb]; sc l L; rw [←mul_assoc,e l z (mr L),sum_mul]; scs; simp only [f]; /-> l : ℕ;  L : l ∈ range nL;  x✝¹ : ℕ;  x✝ : x✝¹ ∈ range 4  ⊢ 2 * om (mg l) * pc l x✝¹ * (ga (pa l x✝¹) (pR l x✝¹) z * ga (sg (mg l)) (co (x i)) z) = pc l x✝¹ * ga (pa l x✝¹) (pR l x✝¹) z * (2 * om (mg l) * ga (sg (mg l)) (co (x i)) z) -/ ring
  have B (i) : HI volume (fun z => ∑ g ∈ range nG,th g z*(om g*(f g i z*f g i z))) (U2 (x i)) := by
    refine (hs (range nG) fun g G => hs (range 4) fun p _ => (g2x (a:=ta g p) (b:=sg g+sg g) (by linarith [sp g (mr G),tp g p (mr G)]) (gR g) (x i)).m (om g*tc g p)).c (fun z => ?_) (by simp only [U2,c2,a2,mul_assoc])
    --> z : Space
    --> ⊢ ∑ i_1 ∈ range nG, ∑ i_2 ∈ range 4, om i_1 * tc i_1 i_2 * (ga (ta i_1 i_2) (gR i_1) z * ga (sg i_1 + sg i_1) (co (x i)) z) = …
    simp only [th,sum_mul,gaa,f]; scs; /-> x✝³ : ℕ;  x✝² : x✝³ ∈ range nG;  x✝¹ : ℕ;  x✝ : x✝¹ ∈ range 4  ⊢ om x✝³ * tc x✝³ x✝¹ * (ga (ta x✝³ x✝¹) (gR x✝³) z * (ga (sg x✝³) (co (x i)) z * ga (sg x✝³) (co (x i)) z)) = tc x✝³ x✝¹ * ga (ta x✝³ x✝¹) (gR x✝³) z * (om x✝³ * (ga (sg x✝³) (co (x i)) z * ga (sg x✝³) (co (x i)) z)) -/ ring
  have C : HI volume (fun z => ∑ g ∈ range nG,M g z*(th g z*(om g*M g z))) EC := by
    refine (hs (range nL) fun l L => hs (range 4) fun p _ => (hs (range nL) fun j J => (g2 (add_pos (pp l p (mr L)) (f6 F j (mr J)).2) (pR l p) (mR j)).m (if mg j=mg l then mc j else 0)).m (om (mg l)*pc l p)).c (fun z => ?_) rfl
    --> z : Space
    --> ⊢ ∑ i ∈ range nL, ∑ i_1 ∈ range 4, om (mg i) * pc i i_1 * ∑ i_2 ∈ range nL, (if mg i_2 = mg i then mc i_2 else 0) * (ga (pa i i_1) (pR i i_1) z * ga (ma i_2) (mR i_2) z) = …
    simp only [M]; rw [←fb]; sc l L; rw [←mul_assoc,e l z (mr L),sum_mul]; simp only [sum_filter,mul_sum,m]; scs; refine sum_congr rfl fun _ _ => ?_; /-> l : ℕ;  L : l ∈ range nL;  x✝³ : ℕ;  x✝² : x✝³ ∈ range 4;  x✝¹ : ℕ;  x✝ : x✝¹ ∈ range nL  ⊢ om (mg l) * pc l x✝³ * ((if mg x✝¹ = mg l then mc x✝¹ else 0) * (ga (pa l x✝³) (pR l x✝³) z * ga (ma x✝¹) (mR x✝¹) z)) = pc l x✝³ * ga (pa l x✝³) (pR l x✝³) z * (om (mg l) * if mg x✝¹ = mg l then mc x✝¹ * ga (ma x✝¹) (mR x✝¹) z else 0) -/ split_ifs <;> ring
  let k s i j z := kw 0 s/vol (2*ks 0 s+2*ks 0 s)*(ga (2*ks 0 s) (co (x j)) z*ga (2*ks 0 s) (co (x i)) z)
  let X s z := ∑ i,∑ j ∈ Iio i,k s i j z
  have D : HI volume (fun z => ∑ s ∈ range (kn 0),X s z) (∑ s ∈ range (kn 0),∑ i,∑ j ∈ Iio i,kw 0 s*ga (ks 0 s) (co (x j)) (x i)) := by
    refine hs _ fun s S => hs _ fun i _ => hs _ fun j _ => ?_
    --> s : ℕ;  S : s ∈ range (kn 0);  i : Fin 44;  x✝¹ : i ∈ univ;  j : Fin 44;  x✝ : j ∈ Iio i
    --> ⊢ HI volume (k s i j) (kw 0 s * ga (ks 0 s) (co (x j)) (x i))
    have p := (f0 F 0 (by omega) s (mr S)).2
    --> p : 0 < ks 0 s
    have q : 0<2*ks 0 s+2*ks 0 s := by positivity
    refine ((g2x q _ _).m _).c (fun _ => rfl) ?_
    --> ⊢ kw 0 s / vol (2 * ks 0 s + 2 * ks 0 s) * (vol (2 * ks 0 s + 2 * ks 0 s) * ga (2 * ks 0 s * (2 * ks 0 s) / (2 * ks 0 s + 2 * ks 0 s)) (co (x j)) (x i)) = kw 0 s * ga (ks 0 s) (co (x j)) (x i)
    rw [←mul_assoc,div_mul_cancel₀ _ (vp q).ne']; congr 2; field_simp; /-> ⊢ 2 = 1 + 1 -/ ring
  refine ((((hs univ fun i _ => A i).sub (hs univ fun i _ => B i)).sub C).le D fun z => ?_).trans_eq ?_
  --> z : Space
  --> ⊢ ∑ i, ∑ g ∈ range nG, M g z * (th g z * (2 * om g * f g i z)) - ∑ i, ∑ g ∈ range nG, th g z * (om g * (f g i z * f g i z)) - ∑ g ∈ range nG, M g z * (th g z * (om g * M g z)) ≤ ∑ s ∈ range (kn 0), X s z
  · trans ∑ g ∈ range nG,th g z*X (gs g) z
    --> ⊢ … ≤ ∑ g ∈ range nG, th g z * X (gs g) z
    · rw [sum_comm,sum_comm (s:=univ),←sum_sub_distrib,←sum_sub_distrib]; refine sum_le_sum fun g G => ?_
      --> g : ℕ;  G : g ∈ range nG
      --> ⊢ ∑ x, M g z * (th g z * (2 * om g * f g x z)) - ∑ x, th g z * (om g * (f g x z * f g x z)) - M g z * (th g z * (om g * M g z)) ≤ th g z * X (gs g) z
      have t : X (gs g) z=om g*(2*∑ i,∑ j ∈ Iio i,f g i z*f g j z) := by
        simp only [X,k,mul_sum,om,f,sg]; scs; /-> x✝³ : Fin 44;  x✝² : x✝³ ∈ univ;  x✝¹ : Fin 44;  x✝ : x✝¹ ∈ Iio x✝³  ⊢ kw 0 (gs g) / vol (2 * ks 0 (gs g) + 2 * ks 0 (gs g)) * (ga (2 * ks 0 (gs g)) (co (x x✝¹)) z * ga (2 * ks 0 (gs g)) (co (x x✝³)) z) = kw 0 (gs g) / (2 * vol (2 * ks 0 (gs g) + 2 * ks 0 (gs g))) * (2 * (ga (2 * ks 0 (gs g)) (co (x x✝³)) z * ga (2 * ks 0 (gs g)) (co (x x✝¹)) z)) -/ ring
      rw [t,tri _ fun _ _ => mul_comm _ _]; simp only [←mul_sum,←sum_mul]
      --> ⊢ M g z * (th g z * (2 * om g * ∑ i, f g i z)) - th g z * (om g * ∑ i, f g i z * f g i z) - M g z * (th g z * (om g * M g z)) ≤ th g z * (om g * ((∑ i, f g i z) * ∑ i, f g i z - ∑ i, f g i z * f g i z))
      have o : 0≤om g := div_nonneg (f0 F 0 (by omega) _ (f5 F g (mr G)).1).1 (by unfold vol; /-> ⊢ 0 ≤ 2 * √(Real.pi / (sg g + sg g)) ^ 3 -/ positivity)
      linarith [mul_nonneg (mul_nonneg o (thn F g (mr G) z)) (sq_nonneg (∑ i,f g i z-M g z))]
    --> ⊢ ∑ g ∈ range nG, th g z * X (gs g) z ≤ ∑ s ∈ range (kn 0), X s z
    · rw [fib (fun g G => (f5 F g G).1) (th · z) (X · z)]
      --> ⊢ ∑ g ∈ range (kn 0), (∑ i ∈ range nG with gs i = g, th i z) * X g z ≤ ∑ s ∈ range (kn 0), X s z
      refine sum_le_sum fun s S => mul_le_of_le_one_left ?_ (thle F s (mr S) z)
      --> s : ℕ;  S : s ∈ range (kn 0)  ⊢ 0 ≤ X s z
      have := (f0 F 0 (by omega) s (mr S)).1
      --> this : 0 ≤ kw 0 s
      simp only [X,k,ga,vol]; /-> ⊢ 0 ≤ ∑ i, ∑ j < i, kw 0 s / √(Real.pi / (2 * ks 0 s + 2 * ks 0 s)) ^ 3 * (Real.exp (-(2 * ks 0 s) * ds (co z) (co (x j))) * Real.exp (-(2 * ks 0 s) * ds (co z) (co (x i)))) -/ positivity
  --> ⊢ ∑ s ∈ range (kn 0), ∑ i, ∑ j < i, kw 0 s * ga (ks 0 s) (co (x j)) (x i) = …
  · rw [sum_comm]; sc i I; rw [sum_comm]; sc j J
    --> i : Fin 44;  I : i ∈ univ;  j : Fin 44;  J : j ∈ Iio i
    --> ⊢ ∑ x_1 ∈ range (kn 0), kw 0 x_1 * ga (ks 0 x_1) (co (x j)) (x i) = KK 0 ‖x i - x j‖ - kz 0
    have := kx 0 (x i) (co (x j)); rw [ptco] at this; /-> this : KK 0 ‖x i - x j‖ = kz 0 + ∑ j_1 ∈ range (kn 0), kw 0 j_1 * ga (ks 0 j_1) (co (x j)) (x i) -/ linarith
lemma kan (F : Facts) (t) (T : t<5) {a b : ℝ} (A : 0≤a) (B : a≤b) : KK t b≤KK t a := by
  refine add_le_add le_rfl (sum_le_sum fun j J => ?_)
  --> j : ℕ;  J : j ∈ range (kn t)
  --> ⊢ kw t j * Real.exp (-ks t j * b ^ 2) ≤ kw t j * Real.exp (-ks t j * a ^ 2)
  obtain ⟨p,q⟩ := f0 F t T j (mr J); simp only [neg_mul]; /-> p : 0 ≤ kw t j;  q : 0 < ks t j  ⊢ kw t j * Real.exp (-(ks t j * b ^ 2)) ≤ kw t j * Real.exp (-(ks t j * a ^ 2)) -/ gcongr
lemma kge (F : Facts) (t) (T : t<5) (r) : kz t≤KK t r :=
  le_add_of_nonneg_right (sum_nonneg fun j J => mul_nonneg (f0 F t T j (mr J)).1 (Real.exp_nonneg _))
lemma yan {a b : ℝ} (A : 0<a) (B : a≤b) : yu b≤yu a := by simp only [yu,neg_mul]; /-> ⊢ Real.exp (-(0.25 * b)) / b ≤ Real.exp (-(0.25 * a)) / a -/ gcongr
lemma grn (i) : 0≤gr i := mul_nonneg (by norm_num) (sub_nonneg.2 (Real.one_le_exp (by positivity)))
lemma gqn (i) : 0≤gq i := mul_nonneg (by norm_num) (sub_nonneg.2 (Real.one_le_exp (by positivity)))
lemma klo (F : Facts) (t) (T : t<2) {r} (R : 0<r) : KK t r≤yu r := by
  rcases le_total r (gr 370000) with h|h
  --> h : r ≤ gr 370000
  · obtain ⟨i,I,a,b⟩ := cell gr r _ (by norm_num) (by simpa [gr] using R.le) h
    --> i : ℕ;  I : i < 370000;  a : gr i ≤ r;  b : r ≤ gr (i + 1)
    exact (kan F t (by omega) (grn i) a).trans (((f1 F t T).2 i I).trans (yan R b))
  --> h : gr 370000 ≤ r
  · exact (kan F t (by omega) (grn _) h).trans ((f1 F t T).1.trans (by unfold yu; /-> ⊢ 0 ≤ Real.exp (-0.25 * r) / r -/ positivity))
lemma kup (F : Facts) (t) (T : t<2) {r} (R : 0<r) : yu r≤KK (t+2) r+0.000001/r^2 := by
  rcases le_total r (gr 370000) with h|h
  --> h : r ≤ gr 370000
  · obtain ⟨i,I,a,b⟩ := cell gr r _ (by norm_num) (by simpa [gr] using R.le) h
    --> i : ℕ;  I : i < 370000;  a : gr i ≤ r;  b : r ≤ gr (i + 1)
    rcases (f2 F t T).2 i I with c|⟨c,d⟩
    --> c : gr (i + 1) ≤ 1e-6
    · refine le_add_of_nonneg_of_le (le_trans (div_nonneg (Real.exp_nonneg _) (grn _)) ((f2 F t T).1.trans (kge F _ (by omega) r))) ?_
      --> ⊢ yu r ≤ 1e-6 / r ^ 2
      have : Real.exp (-0.25*r)≤1 := Real.exp_le_one_iff.2 (by linarith)
      unfold yu; grw [this,←b.trans c]; apply le_of_eq; /-> ⊢ 1 / r = r / r ^ 2 -/ field_simp
    --> c : 0 < gr i;  d : yu (gr i) ≤ KK (t + 2) (gr (i + 1)) + 1e-6 / gr (i + 1) ^ 2
    · exact (yan c a).trans (d.trans (add_le_add (kan F _ (by omega) R.le b) (by gcongr)))
  --> h : gr 370000 ≤ r
  · exact le_add_of_le_of_nonneg ((yan (by norm_num [gr]) h).trans ((f2 F t T).1.trans (kge F _ (by omega) r))) (by positivity)
lemma kre (F : Facts) {r} (R : 0≤r) : 1/(par 0*r^2+par 1)≤KK 4 r := by
  obtain ⟨p,q,u,v⟩ := f3 F
  --> p : 0 < par 0;  q : 0 < par 1;  u : 1 / (par 0 * gq 210000 ^ 2 + par 1) ≤ kz 4
  --> v : ∀ i < 210000, 1 / (par 0 * gq i ^ 2 + par 1) ≤ KK 4 (gq (i + 1))
  rcases le_total r (gq 210000) with h|h
  --> h : r ≤ gq 210000
  · obtain ⟨i,I,a,b⟩ := cell gq r _ (by norm_num) (by simpa [gq] using R) h
    --> i : ℕ;  I : i < 210000;  a : gq i ≤ r;  b : r ≤ gq (i + 1)
    have := gqn i
    --> this : 0 ≤ gq i
    exact le_trans (by gcongr) ((v i I).trans (kan F 4 (by omega) R b))
  --> h : gq 210000 ≤ r
  · have := gqn 210000
    --> this : 0 ≤ gq 210000
    exact le_trans (by gcongr) (u.trans (kge F 4 (by omega) r))
end
section
open FourierTransform LineDeriv
def Ph (b : ℝ) (R x : Space) : ℂ := Complex.exp (-((Real.pi^2*b:ℝ):ℂ)*‖x‖^2+(2*Real.pi*Complex.I)*(inner ℝ R x:ℝ))
lemma phi {b} (h : 0<b) (R) : Integrable (Ph b R) :=
  GaussianFourier.integrable_cexp_neg_mul_sq_norm_add (by rw [Complex.ofReal_re]; positivity) _ _
lemma phe {b} (h : 0<b) (R) : ∫ x,Ph b R x=(fk b (‖R‖^2):ℝ) := by
  unfold Ph; rw [GaussianFourier.integral_cexp_neg_mul_sq_norm_add (by rw [Complex.ofReal_re]; positivity),fk,←p32 (by positivity),div_eq_inv_mul (Real.exp _),←Real.inv_rpow (by positivity)]
  --> ⊢ (↑Real.pi / ↑(Real.pi ^ 2 * b)) ^ (↑(Module.finrank ℝ Space) / 2) * Complex.exp ((2 * ↑Real.pi * Complex.I) ^ 2 * ↑‖R‖ ^ 2 / (4 * ↑(Real.pi ^ 2 * b))) = ↑((Real.pi * b)⁻¹ ^ (3 / 2) * Real.exp (-‖R‖ ^ 2 / b))
  conv_rhs => rw [Complex.ofReal_mul,Complex.ofReal_cpow (by positivity)]
  --> ⊢ … = ↑(Real.pi * b)⁻¹ ^ ↑(3 / 2) * ↑(Real.exp (-‖R‖ ^ 2 / b))
  have : (b:ℂ)≠0 := by simpa using h.ne'
  have : (Real.pi:ℂ)≠0 := by simp
  push_cast; congr 2
  --> ⊢ ↑Real.pi / (↑Real.pi ^ 2 * ↑b) = (↑Real.pi * ↑b)⁻¹
  · field_simp
  --> ⊢ ↑(Module.finrank ℝ Space) / 2 = 3 / 2
  · simp
  --> ⊢ (2 * ↑Real.pi * Complex.I) ^ 2 * ↑‖R‖ ^ 2 / (4 * (↑Real.pi ^ 2 * ↑b)) = -↑‖R‖ ^ 2 / ↑b
  · simp only [mul_pow,Complex.I_sq]; field_simp; /-> ⊢ -(2 ^ 2 * ↑‖R‖ ^ 2) = -(↑‖R‖ ^ 2 * 4) -/ ring
lemma hre {f : Space → ℂ} {a : ℝ} (h : Integrable f) (e : ∫ x,f x=a) : HI volume (fun x => (f x).re) a :=
  ⟨h.re,(integral_re h).trans (by simp [e])⟩
lemma fou {f : Space → ℝ} (h : Ts f) : ∃ u : Space → ℂ,HI volume (fun x => ‖u x‖^2) (∫ x,f x^2) ∧ HI volume (fun x => (2*Real.pi*‖x‖)^2*‖u x‖^2) (∫ x,gd f x) ∧ ∀ a>0,∀ R,HI volume (fun x => vol a*(u x*Ph (1/a) (pt R) x).re) (∫ x,ga a R x*f x) := by
  let s : SchwartzMap Space ℂ := (h.2.comp_left Complex.ofReal_zero).toSchwartzMap (Complex.ofRealCLM.contDiff.comp h.1)
  have S (x) : s x=f x := rfl
  have P (s : SchwartzMap Space ℂ) : HI volume (fun x => ‖𝓕 s x‖^2) (∫ x,‖s x‖^2) := ⟨((𝓕 s).memLp 2).norm.integrable_sq,s.integral_norm_sq_fourier⟩
  refine ⟨fun x => 𝓕 s x,(P s).c (fun _ => rfl) (by simp [S]),?_,fun a A R => ?_⟩
  --> ⊢ HI volume (fun x => (2 * Real.pi * ‖x‖) ^ 2 * ‖(fun x => (𝓕 s) x) x‖ ^ 2) (∫ (x : Space), gd f x)
  · refine (hs univ fun k _ => P (∂_{ek k} s)).c (fun x => ?_) ?_
    --> x : Space  ⊢ ∑ i, ‖(𝓕 (∂_{ek i} s)) x‖ ^ 2 = (2 * Real.pi * ‖x‖) ^ 2 * ‖(fun x => (𝓕 s) x) x‖ ^ 2
    · have t (k) : (inner ℝ · (ek k)).HasTemperateGrowth := by fun_prop
      simp only [SchwartzMap.fourier_lineDerivOp_eq,SchwartzMap.smul_apply,SchwartzMap.smulLeftCLM_apply_apply (t _)]
      --> ⊢ ∑ x_1, ‖(2 * ↑Real.pi * Complex.I) • inner ℝ x (ek x_1) • (𝓕 s) x‖ ^ 2 = (2 * Real.pi * ‖x‖) ^ 2 * ‖(𝓕 s) x‖ ^ 2
      simp [mul_pow,EuclideanSpace.norm_sq_eq,EuclideanSpace.inner_single_right,Fin.sum_univ_three]; /-> ⊢ 2 ^ 2 * Real.pi ^ 2 * (x.ofLp 0 ^ 2 * ‖(𝓕 s) x‖ ^ 2) + 2 ^ 2 * Real.pi ^ 2 * (x.ofLp 1 ^ 2 * ‖(𝓕 s) x‖ ^ 2) + 2 ^ 2 * Real.pi ^ 2 * (x.ofLp 2 ^ 2 * ‖(𝓕 s) x‖ ^ 2) = 2 ^ 2 * Real.pi ^ 2 * (x.ofLp 0 ^ 2 + x.ofLp 1 ^ 2 + x.ofLp 2 ^ 2) * ‖(𝓕 s) x‖ ^ 2 -/ ring
    --> ⊢ ∑ i, ∫ (x : Space), ‖(∂_{ek i} s) x‖ ^ 2 = ∫ (x : Space), gd f x
    · have d (x) : fderiv ℝ s x=Complex.ofRealCLM.comp (fderiv ℝ f x) := (Complex.ofRealCLM.hasFDerivAt.comp x (h.df x).hasFDerivAt).fderiv
      unfold gd; rw [integral_finset_sum _ fun k _ => (h.d _).s]
      --> ⊢ ∑ i, ∫ (x : Space), ‖(∂_{ek i} s) x‖ ^ 2 = ∑ i, ∫ (a : Space), (fderiv ℝ f a) (ek i) ^ 2
      simp [SchwartzMap.lineDerivOp_apply_eq_fderiv,d]
  --> a : ℝ;  A : a > 0;  R : ℕ → ℝ
  --> ⊢ HI volume (fun x => vol a * ((fun x => (𝓕 s) x) x * Ph (1 / a) (pt R) x).re) (∫ (x : Space), ga a R x * f x)
  · have B : 0<1/a := by positivity
    have e : ∫ x,𝓕 s x*Ph (1/a) (pt R) x=((∫ x,f x*fk (1/a) (‖pt R-x‖^2):ℝ):ℂ) := by
      refine (VectorFourier.integral_fourierIntegral_smul_eq_flip (L:=innerₗ Space) Real.continuous_fourierChar continuous_inner s.integrable (phi B (pt R))).trans ?_
      --> ⊢ ∫ (x : Space), s x • VectorFourier.fourierIntegral 𝐞 volume (innerₗ Space).flip (Ph (1 / a) (pt R)) x ∂volume = …
      rw [←integral_complex_ofReal]; congr 1; funext x
      --> x : Space  ⊢ … = ↑(f x * fk (1 / a) (‖pt R - x‖ ^ 2))
      rw [Complex.ofReal_mul,←phe B,S,smul_eq_mul,VectorFourier.fourierIntegral]; congr 2; funext y
      --> y : Space  ⊢ 𝐞 (-((innerₗ Space).flip y) x) • Ph (1 / a) (pt R) y = Ph (1 / a) (pt R - x) y
      simp [Ph,Circle.smul_def,Real.fourierChar_apply,←Complex.exp_add,inner_sub_left]; congr 1; rw [real_inner_comm x y]; /-> ⊢ -(2 * ↑Real.pi * ↑(inner ℝ x y) * Complex.I) + (-(↑Real.pi ^ 2 * (↑a)⁻¹ * ↑‖y‖ ^ 2) + 2 * ↑Real.pi * Complex.I * ↑(inner ℝ (pt R) y)) = -(↑Real.pi ^ 2 * (↑a)⁻¹ * ↑‖y‖ ^ 2) + 2 * ↑Real.pi * Complex.I * (↑(inner ℝ (pt R) y) - ↑(inner ℝ x y)) -/ ring
    refine ((hre ((phi B _).mul_of_top_right ((𝓕 s).memLp ⊤)) e).m (vol a)).c (fun _ => rfl) ?_
    --> ⊢ vol a * ∫ (x : Space), f x * fk (1 / a) (‖pt R - x‖ ^ 2) = ∫ (x : Space), ga a R x * f x
    rw [←integral_const_mul]; congr 1; funext x
    --> x : Space  ⊢ vol a * (f x * fk (1 / a) (‖pt R - x‖ ^ 2)) = ga a R x * f x
    rw [norm_sub_rev,nxp]; simp only [fk,vol,ga,mul_one_div]; /-> ⊢ √(Real.pi / a) ^ 3 * (f x * (Real.exp (-ds (co x) R / (1 / a)) / √(Real.pi / a) ^ 3)) = Real.exp (-a * ds (co x) R) * f x -/ field_simp
lemma res (F : Facts) {f} (h : Ts f) (c : ℕ → ℝ) : 2*∑ i ∈ range nM,c i*(∫ x,ga (xa i) (xR i) x*f x)≤par 0*(∫ x,gd f x)+par 1*(∫ x,f x^2)+∑ i ∈ range nM,c i*∑ j ∈ range nM,c j*RR i j := by
  obtain ⟨u,A,B,C⟩ := fou h
  --> u : Space → ℂ;  A : HI volume (fun x => ‖u x‖ ^ 2) (∫ (x : Space), f x ^ 2)
  --> B : HI volume (fun x => (2 * Real.pi * ‖x‖) ^ 2 * ‖u x‖ ^ 2) (∫ (x : Space), gd f x)
  --> C : ∀ a > 0, ∀ (R : ℕ → ℝ), HI volume (fun x => vol a * (u x * Ph (1 / a) (pt R) x).re) (∫ (x : Space), ga a R x * f x)
  let p i x : ℂ := vol (xa i)*Ph (1/xa i) (pt (xR i)) x
  have R (i j) (I : i<nM) (J : j<nM) : HI volume (fun x => KK 4 (2*Real.pi*‖x‖)*(p i x*(starRingEnd ℂ) (p j x)).re) (RR i j) := by
    have a := (f4 F i I).2; have b := (f4 F j J).2
    --> a : 0 < xa i;  b : 0 < xa j
    have k (s : ℝ) (S : 0≤ s) : HI volume (fun x => Real.exp (-s*(2*Real.pi*‖x‖)^2)*(p i x*(starRingEnd ℂ) (p j x)).re) (vol (xa i)*vol (xa j)*fk (1/xa i+1/xa j+4*s) (ds (xR i) (xR j))) := by
      have q : 0<1/xa i+1/xa j+4*s := by positivity
      refine ((hre (phi q (pt (xR i)-pt (xR j))) (phe q _)).m (vol (xa i)*vol (xa j))).c (fun x => ?_) (by rw [npp])
      --> x : Space
      --> ⊢ vol (xa i) * vol (xa j) * (Ph (1 / xa i + 1 / xa j + 4 * s) (pt (xR i) - pt (xR j)) x).re = …
      have : Ph (1/xa i+1/xa j+4*s) (pt (xR i)-pt (xR j)) x=Real.exp (-s*(2*Real.pi*‖x‖)^2)*Ph (1/xa i) (pt (xR i)) x*(starRingEnd ℂ) (Ph (1/xa j) (pt (xR j)) x) := by
        simp only [Ph,←Complex.exp_conj,Complex.ofReal_exp,←Complex.exp_add,map_add,map_mul,map_neg,map_pow,Complex.conj_ofReal,Complex.conj_I,map_ofNat,inner_sub_left]; congr 1; push_cast; /-> ⊢ -(↑Real.pi ^ 2 * (1 / ↑(xa i) + 1 / ↑(xa j) + 4 * ↑s)) * ↑‖x‖ ^ 2 + 2 * ↑Real.pi * Complex.I * (↑(inner ℝ (pt (xR i)) x) - ↑(inner ℝ (pt (xR j)) x)) = -↑s * (2 * ↑Real.pi * ↑‖x‖) ^ 2 + (-(↑Real.pi ^ 2 * (1 / ↑(xa i))) * ↑‖x‖ ^ 2 + 2 * ↑Real.pi * Complex.I * ↑(inner ℝ (pt (xR i)) x)) + (-(↑Real.pi ^ 2 * (1 / ↑(xa j))) * ↑‖x‖ ^ 2 + 2 * ↑Real.pi * -Complex.I * ↑(inner ℝ (pt (xR j)) x)) -/ ring
      rw [←Complex.re_ofReal_mul,←Complex.re_ofReal_mul,this]; congr 1
      --> ⊢ ↑(vol (xa i) * vol (xa j)) * (↑(Real.exp (-s * (2 * Real.pi * ‖x‖) ^ 2)) * Ph (1 / xa i) (pt (xR i)) x * (starRingEnd ℂ) (Ph (1 / xa j) (pt (xR j)) x)) = ↑(Real.exp (-s * (2 * Real.pi * ‖x‖) ^ 2)) * (p i x * (starRingEnd ℂ) (p j x))
      simp only [p,map_mul,Complex.conj_ofReal,Complex.ofReal_mul]; /-> ⊢ ↑(vol (xa i)) * ↑(vol (xa j)) * … = … * (↑(vol (xa i)) * Ph (1 / xa i) (pt (xR i)) x * (↑(vol (xa j)) * (starRingEnd ℂ) (Ph (1 / xa j) (pt (xR j)) x))) -/ ring
    refine (((k 0 le_rfl).m (kz 4)).add (hs (range (kn 4)) fun l L => (k _ (f0 F 4 (by omega) l (mr L)).2.le).m (kw 4 l))).c (fun x => ?_) ?_
    --> x : Space
    --> ⊢ kz 4 * (Real.exp (-0 * (2 * Real.pi * ‖x‖) ^ 2) * …) + ∑ i_1 ∈ range (kn 4), kw 4 i_1 * (Real.exp (-ks 4 i_1 * (2 * Real.pi * ‖x‖) ^ 2) * (p i x * (starRingEnd ℂ) (p j x)).re) = KK 4 (2 * Real.pi * ‖x‖) * (p i x * (starRingEnd ℂ) (p j x)).re
    · simp only [KK,add_mul,sum_mul,mul_assoc,neg_zero,zero_mul,Real.exp_zero,one_mul]
    --> ⊢ kz 4 * (vol (xa i) * vol (xa j) * fk (1 / xa i + 1 / xa j + 4 * 0) (ds (xR i) (xR j))) + ∑ i_1 ∈ range (kn 4), kw 4 i_1 * (vol (xa i) * vol (xa j) * fk (1 / xa i + 1 / xa j + 4 * ks 4 i_1) (ds (xR i) (xR j))) = RR i j
    · simp only [mul_left_comm _ (vol (xa i)*vol (xa j)),←mul_sum,←mul_add,mul_zero,add_zero]
      --> ⊢ vol (xa i) * vol (xa j) * (kz 4 * fk (1 / xa i + 1 / xa j) (ds (xR i) (xR j)) + ∑ i_1 ∈ range (kn 4), kw 4 i_1 * …) = RR i j
      unfold RR; split_ifs with l
      --> l : j ≤ i
      --> ⊢ vol (xa i) * vol (xa j) * (kz 4 * fk (1 / xa i + 1 / xa j) (ds (xR i) (xR j)) + ∑ i_1 ∈ range (kn 4), kw 4 i_1 * fk (1 / xa i + 1 / xa j + 4 * ks 4 i_1) (ds (xR i) (xR j))) = R0 i j
      · rw [R0,if_pos l]; /-> ⊢ … = vol (xa i) * vol (xa j) * (kz 4 * fk (1 / xa i + 1 / xa j) (xd i j) + ∑ l ∈ range (kn 4), kw 4 l * fk (1 / xa i + 1 / xa j + 4 * ks 4 l) (xd i j)) -/ rfl
      --> l : ¬j ≤ i
      --> ⊢ vol (xa i) * vol (xa j) * (kz 4 * fk (1 / xa i + 1 / xa j) (ds (xR i) (xR j)) + ∑ i_1 ∈ range (kn 4), kw 4 i_1 * fk (1 / xa i + 1 / xa j + 4 * ks 4 i_1) (ds (xR i) (xR j))) = R0 j i
      · rw [R0,if_pos (by omega),dsc,add_comm (1/xa i),mul_comm (vol (xa i))]; /-> ⊢ vol (xa j) * vol (xa i) * (kz 4 * fk (1 / xa j + 1 / xa i) (ds (xR j) (xR i)) + ∑ i_1 ∈ range (kn 4), kw 4 i_1 * fk (1 / xa j + 1 / xa i + 4 * ks 4 i_1) (ds (xR j) (xR i))) = vol (xa j) * vol (xa i) * (kz 4 * fk (1 / xa j + 1 / xa i) (xd j i) + ∑ l ∈ range (kn 4), kw 4 l * fk (1 / xa j + 1 / xa i + 4 * ks 4 l) (xd j i)) -/ rfl
  refine ((hs (range nM) fun i I => (C _ (f4 F i (mr I)).2 (xR i)).m (c i)).m 2).le (((B.m _).add (A.m _)).add (hs _ fun i I => (hs _ fun j J => (R i j (mr I) (mr J)).m (c j)).m (c i))) fun x => ?_
  --> x : Space
  --> ⊢ 2 * ∑ i ∈ range nM, c i * (vol (xa i) * (u x * Ph (1 / xa i) (pt (xR i)) x).re) ≤ par 0 * ((2 * Real.pi * ‖x‖) ^ 2 * ‖u x‖ ^ 2) + par 1 * ‖u x‖ ^ 2 + ∑ i ∈ range nM, c i * ∑ i_1 ∈ range nM, c i_1 * (KK 4 (2 * Real.pi * ‖x‖) * (p i x * (starRingEnd ℂ) (p i_1 x)).re)
  let z := ∑ i ∈ range nM,(c i:ℂ)*p i x
  have a : ∑ i ∈ range nM,c i*(vol (xa i)*(u x*Ph (1/xa i) (pt (xR i)) x).re)=(u x*z).re := by
    simp only [z,mul_sum,Complex.re_sum]; scs; simp [p]; /-> x✝¹ : ℕ;  x✝ : x✝¹ ∈ range nM  ⊢ c x✝¹ * (vol (xa x✝¹) * ((u x).re * (Ph (xa x✝¹)⁻¹ (pt (xR x✝¹)) x).re - (u x).im * (Ph (xa x✝¹)⁻¹ (pt (xR x✝¹)) x).im)) = (u x).re * (c x✝¹ * (vol (xa x✝¹) * (Ph (xa x✝¹)⁻¹ (pt (xR x✝¹)) x).re)) - (u x).im * (c x✝¹ * (vol (xa x✝¹) * (Ph (xa x✝¹)⁻¹ (pt (xR x✝¹)) x).im)) -/ ring
  have b (K : ℝ) : ∑ i ∈ range nM,c i*∑ j ∈ range nM,c j*(K*(p i x*(starRingEnd ℂ) (p j x)).re)=K*(z*(starRingEnd ℂ) z).re := by
    simp only [z,map_sum,sum_mul_sum]; simp only [Complex.re_sum,mul_sum]; (repeat refine sum_congr rfl fun _ _ => ?_); simp; /-> x✝³ : ℕ;  x✝² : x✝³ ∈ range nM;  x✝¹ : ℕ;  x✝ : x✝¹ ∈ range nM  ⊢ c x✝³ * (c x✝¹ * (K * ((p x✝³ x).re * (p x✝¹ x).re + (p x✝³ x).im * (p x✝¹ x).im))) = K * (c x✝³ * (p x✝³ x).re * (c x✝¹ * (p x✝¹ x).re) + c x✝³ * (p x✝³ x).im * (c x✝¹ * (p x✝¹ x).im)) -/ ring
  rw [a,b,Complex.mul_conj,Complex.ofReal_re,Complex.normSq_eq_norm_sq]
  --> ⊢ 2 * (u x * z).re ≤ … + KK 4 (2 * Real.pi * ‖x‖) * ‖z‖ ^ 2
  grw [Complex.re_le_norm,←kre F (by positivity)]
  --> ⊢ 2 * ‖u x * z‖ ≤ … + 1 / (par 0 * (2 * Real.pi * ‖x‖) ^ 2 + par 1) * ‖z‖ ^ 2
  obtain ⟨p0,p1,-⟩ := f3 F
  --> p0 : 0 < par 0;  p1 : 0 < par 1
  rw [norm_mul,←mul_assoc (par 0),←add_mul]
  --> ⊢ 2 * (‖u x‖ * ‖z‖) ≤ … * ‖u x‖ ^ 2 + 1 / (par 0 * (2 * Real.pi * ‖x‖) ^ 2 + par 1) * ‖z‖ ^ 2
  have w : 0<par 0*(2*Real.pi*‖x‖)^2+par 1 := by positivity
  generalize par 0*(2*Real.pi*‖x‖)^2+par 1=t at w
  --> t : ℝ;  w : 0 < t  ⊢ 2 * (‖u x‖ * ‖z‖) ≤ t * ‖u x‖ ^ 2 + 1 / t * ‖z‖ ^ 2
  field_simp; /-> ⊢ 2 * ‖u x‖ * ‖z‖ * t ≤ ‖u x‖ ^ 2 * t ^ 2 + ‖z‖ ^ 2 -/ linarith [sq_nonneg (t*‖u x‖-‖z‖)]
lemma alg (F : Facts) (y : ℕ → ℝ) : ∃ c : ℕ → ℝ,∑ i ∈ range nM,DD i*y i^2+∑ i ∈ range nM,c i*∑ j ∈ range nM,c j*RR i j≤2*∑ i ∈ range nM,c i*y i+∑ k ∈ range 22,(∑ i ∈ range nM,VV i k*y i)^2 := by
  let c i := y i*DD i+∑ k ∈ range 44,∑ j ∈ range nM,VV i k*VS j k*y j
  have K (w : ℕ → ℝ) : ∑ j ∈ range nM,y j*(w j*DD j+∑ k ∈ range 44,(∑ i ∈ range nM,w i*VV i k)*VS j k)=∑ i ∈ range nM,c i*w i := by
    simp only [c,mul_add,add_mul,sum_add_distrib,sum_mul,mul_sum]; refine congrArg₂ _ (by scs; ring) ?_
    --> ⊢ ∑ x ∈ range nM, ∑ x_1 ∈ range 44, ∑ i ∈ range nM, y x * (w i * VV i x_1 * VS x x_1) = ∑ x ∈ range nM, ∑ x_1 ∈ range 44, ∑ i ∈ range nM, VV x x_1 * VS i x_1 * y i * w x
    rw [sum_comm,sum_comm (s:=range nM) (t:=range 44)]; sc k K; rw [sum_comm]; scs; /-> k : ℕ;  K : k ∈ range 44;  x✝³ : ℕ;  x✝² : x✝³ ∈ range nM;  x✝¹ : ℕ;  x✝ : x✝¹ ∈ range nM  ⊢ y x✝¹ * (w x✝³ * VV x✝³ k * VS x✝¹ k) = VV x✝³ k * VS x✝¹ k * y x✝¹ * w x✝³ -/ ring
  clear_value c
  have a (i) (I : i ∈ range nM) : ∑ j ∈ range nM,y j*RX i j=2*y i-∑ j ∈ range nM,c j*RR i j := by
    simp only [RX,RV,mul_sub,sum_sub_distrib,K]; /-> ⊢ ∑ x ∈ range nM, y x * ↑(if i = x then 2 else 0) - ∑ i_1 ∈ range nM, c i_1 * RR i i_1 = 2 * y i - ∑ i_1 ∈ range nM, c i_1 * RR i i_1 -/ simp [mr I,mul_comm]
  have b : ∑ i ∈ range nM,∑ j ∈ range nM,y i*(RX i j*DD i+∑ k ∈ range 44,RW j k*VS i k)*y j=2*∑ i ∈ range nM,c i*y i-∑ i ∈ range nM,c i*∑ j ∈ range nM,c j*RR i j := by
    rw [sum_comm]; simp only [←sum_mul,RW,fun j => K (RX · j)]; simp only [sum_mul]
    --> ⊢ ∑ x ∈ range nM, ∑ i ∈ range nM, c i * RX i x * y x = …
    rw [sum_comm,mul_sum,←sum_sub_distrib]; sc i I
    --> i : ℕ;  I : i ∈ range nM
    --> ⊢ ∑ x ∈ range nM, c i * RX i x * y x = 2 * (c i * y i) - c i * ∑ j ∈ range nM, c j * RR i j
    rw [mul_left_comm,←mul_sub,←a i I,mul_sum]; scs; /-> x✝ : x✝¹ ∈ range nM  ⊢ c i * RX i x✝¹ * y x✝¹ = c i * (y x✝¹ * RX i x✝¹) -/ ring
  have d : ∑ i ∈ range nM,∑ j ∈ range nM,y i*(if i=j then DD i else 0)*y j=∑ i ∈ range nM,DD i*y i^2 := by
    sc i I; simp [mr I]; /-> i : ℕ;  I : i ∈ range nM  ⊢ y i * DD i * y i = DD i * y i ^ 2 -/ ring
  have e : ∑ k ∈ range 22,(∑ i ∈ range nM,VV i k*y i)^2=∑ i ∈ range nM,∑ j ∈ range nM,y i*(∑ k ∈ range 22,VV i k*VV j k)*y j := by
    simp only [pow_two,sum_mul_sum]; rw [sum_comm]; sc i I; rw [sum_comm]; simp only [mul_sum,sum_mul]; scs; /-> i : ℕ;  I : i ∈ range nM;  x✝³ : ℕ;  x✝² : x✝³ ∈ range nM;  x✝¹ : ℕ;  x✝ : x✝¹ ∈ range 22  ⊢ VV i x✝¹ * y i * (VV x✝³ x✝¹ * y x✝³) = y i * (VV i x✝¹ * VV x✝³ x✝¹) * y x✝³ -/ ring
  have := f10 F y
  simp only [mul_add,add_mul,mul_sub,sub_mul,sum_add_distrib,sum_sub_distrib] at this b
  --> b : ∑ x ∈ range nM, ∑ x_1 ∈ range nM, y x * (RX x x_1 * DD x) * y x_1 + ∑ x ∈ range nM, ∑ x_1 ∈ range nM, (y x * ∑ k ∈ range 44, RW x_1 k * VS x k) * y x_1 = …
  exact ⟨c,by linarith⟩
def uu (k x) := ∑ i ∈ range nM,VV i k*ga (xa i) (xR i) x
lemma one (F : Facts) {f} (h : Ts f) : ∫ x,Mx x*f x^2≤0.499824*(∫ x,gd f x)+par 1*(∫ x,f x^2)+∑ k ∈ range 22,(∫ x,uu k x*f x)^2 := by
  obtain ⟨c,A⟩ := alg F fun i => ∫ x,ga (xa i) (xR i) x*f x
  --> c : ℕ → ℝ
  --> A : ∑ i ∈ range nM, DD i * (∫ (x : Space), ga (xa i) (xR i) x * f x) ^ 2 + ∑ i ∈ range nM, c i * ∑ j ∈ range nM, c j * RR i j ≤ (2 * ∑ i ∈ range nM, c i * ∫ (x : Space), ga (xa i) (xR i) x * f x) + ∑ k ∈ range 22, (∑ i ∈ range nM, VV i k * ∫ (x : Space), ga (xa i) (xR i) x * f x) ^ 2
  have B := res F h c
  --> B : 2 * ∑ i ∈ range nM, c i * ∫ (x : Space), ga (xa i) (xR i) x * f x ≤ ((par 0 * ∫ (x : Space), gd f x) + par 1 * ∫ (x : Space), f x ^ 2) + ∑ i ∈ range nM, c i * ∑ j ∈ range nM, c j * RR i j
  have L (c : ℕ → ℝ) {g : Space → ℝ} (G : Integrable g) : HI volume (fun x => (∑ i ∈ range nM,c i*ga (xa i) (xR i) x)*g x) (∑ i ∈ range nM,c i*∫ x,ga (xa i) (xR i) x*g x) := by
    simp only [sum_mul,mul_assoc]; /-> ⊢ HI volume (fun x => ∑ x_1 ∈ range nM, c x_1 * (ga (xa x_1) (xR x_1) x * g x)) … -/ exact hs _ fun i I => ((gbc (f4 F i (mr I)).2.le _).im G).h.m _
  have W := (L (fun j => xc j/(2*xa j)) h.g).le (h.g.h.m (par 3)) fun x => mul_le_mul_of_nonneg_right (wle F x) (by unfold gd; /-> x : Space  ⊢ 0 ≤ ∑ k, (fderiv ℝ f x) (ek k) ^ 2 -/ positivity)
  --> W : ∑ i ∈ range nM, xc i / (2 * xa i) * ∫ (x : Space), ga (xa i) (xR i) x * gd f x ≤ par 3 * ∫ (x : Space), gd f x
  have P : ∫ x,Mx x*f x^2≤∑ i ∈ range nM,(DD i*(∫ x,ga (xa i) (xR i) x*f x)^2+xc i/(2*xa i)*∫ x,ga (xa i) (xR i) x*gd f x) := by
    refine (L xc h.s).e.trans_le (sum_le_sum fun i I => ?_)
    --> i : ℕ;  I : i ∈ range nM  ⊢ xc i * ∫ (x : Space), ga (xa i) (xR i) x * f x ^ 2 ≤ … + …
    obtain ⟨a,b⟩ := f4 F i (mr I)
    --> a : 0 ≤ xc i;  b : 0 < xa i
    exact (mul_le_mul_of_nonneg_left (po3 h b _) a).trans_eq (by simp only [DD,dd]; /-> ⊢ xc i * (… / vol (xa i) + (∫ (x : Space), ga (xa i) (xR i) x * gd f x) / (2 * xa i)) = xc i / vol (xa i) * (∫ (x : Space), ga (xa i) (xR i) x * f x) ^ 2 + … -/ ring)
  rw [sum_add_distrib] at P
  --> P : ∫ (x : Space), Mx x * f x ^ 2 ≤ ∑ x ∈ range nM, DD x * (∫ (x_1 : Space), ga (xa x) (xR x) x_1 * f x_1) ^ 2 + ∑ x ∈ range nM, xc x / (2 * xa x) * ∫ (x_1 : Space), ga (xa x) (xR x) x_1 * gd f x_1
  simp only [uu,fun c => (L c h.i).e]
  --> ⊢ ∫ (x : Space), Mx x * f x ^ 2 ≤ … + ∑ x ∈ range 22, (∑ i ∈ range nM, VV i x * ∫ (x : Space), ga (xa i) (xR i) x * f x) ^ 2
  linarith [mul_le_mul_of_nonneg_right (f11 F) (show 0≤∫ x,gd f x by unfold gd; /-> ⊢ 0 ≤ ∫ (x : Space), ∑ k, (fderiv ℝ f x) (ek k) ^ 2 -/ positivity)]
end
section
abbrev Cf := Fin 44 → Space
def sp (i : Fin 44) := (MeasurableEquiv.piFinSuccAbove (fun _ => Space) i).symm
lemma spm (i) : MeasurePreserving (sp i) (volume.prod volume) volume := (volume_preserving_piFinSuccAbove (fun _ => Space) i).symm
lemma spe (i p) : sp i p=Fin.insertNth (α:=fun _ => Space) i p.1 p.2 := rfl
lemma spu (i p y) : update (sp i p) i y=sp i (y,p.2) := by simp [spe]
lemma sli (i) {f : Cf → ℝ} (h : Integrable f) : HI volume (fun r => ∫ y,f (update (sp i (0,r)) i y)) (∫ x,f x) := by
  have k := (spm i).integrable_comp_of_integrable h
  --> k : Integrable (f ∘ ⇑(sp i)) (volume.prod volume)
  simp only [spu]
  --> ⊢ HI volume (fun r => ∫ (y : Space), f ((sp i) (y, r))) (∫ (x : Cf), f x)
  exact ⟨k.integral_prod_right,(integral_prod_symm _ k).symm.trans ((spm i).integral_comp' f)⟩
lemma sleq (i) {f g : Cf → ℝ} (h : Integrable f) (k : Integrable g) (e : ∀ x,∫ y,f (update x i y)=∫ y,g (update x i y)) : ∫ x,f x=∫ x,g x := by
  rw [←(sli i h).e,←(sli i k).e]; /-> ⊢ ∫ (x : Fin 43 → Space) (y : Space), f (update ((sp i) (0, x)) i y) = ∫ (x : Fin 43 → Space) (y : Space), g (update ((sp i) (0, x)) i y) -/ simp only [e]
def Gd (f : Cf → ℝ) (i : Fin 44) (x : Cf) := ∑ k,fderiv ℝ f x (Pi.single i (ek k))^2
lemma Ts.G {f} (h : Ts f) (i) : Integrable (Gd f i) := integrable_finset_sum _ fun k _ => (h.d _).s
lemma Ts.u {f : Cf → ℝ} (h : Ts f) (x i) : Ts (fun y => f (update x i y)) :=
  ⟨h.1.comp (contDiff_update _ x i),h.2.comp_isClosedEmbedding (isClosedEmbedding_update x i)⟩
lemma dup {f : Cf → ℝ} (h : Differentiable ℝ f) (x i y v) : fderiv ℝ f (update x i y) (Pi.single i v)=fderiv ℝ (fun y => f (update x i y)) y v := by
  erw [((h _).hasFDerivAt.comp y (hasFDerivAt_update x (i:=i) y)).fderiv]
  --> ⊢ … = (fderiv ℝ f (update x i y) ∘SL ContinuousLinearMap.pi (Pi.single i (ContinuousLinearMap.id ℝ Space))) v
  rw [ContinuousLinearMap.comp_apply]; congr 1; funext j; by_cases e : j=i
  --> j : Fin 44;  e : j = i
  --> ⊢ Pi.single i v j = (ContinuousLinearMap.pi (Pi.single i (ContinuousLinearMap.id ℝ Space))) v j
  · subst e; /-> ⊢ Pi.single j v j = (ContinuousLinearMap.pi (Pi.single j (ContinuousLinearMap.id ℝ Space))) v j -/ simp
  --> j : Fin 44;  e : ¬j = i
  --> ⊢ Pi.single i v j = (ContinuousLinearMap.pi (Pi.single i (ContinuousLinearMap.id ℝ Space))) v j
  · simp [e]
lemma Ts.Gu {f} (h : Ts f) (x i y) : Gd f i (update x i y)=gd (fun y => f (update x i y)) y := by simp only [Gd,gd,dup h.df]
lemma har1 {f} (h : Ts f) (c : Space) {e : ℝ} (E : 0<e) : ∫ x,(‖x-c‖^2+e)⁻¹*f x^2≤4*∫ x,gd f x := by
  let w (x : Space) := (‖x-c‖^2+e)⁻¹
  have p (x : Space) : ‖x-c‖^2+e≠0 := by positivity
  have W : ContDiff ℝ (⊤:ℕ∞) w := (((contDiff_id.sub contDiff_const).norm_sq ℝ).add contDiff_const).inv p
  have K (k : Fin 3) : HI volume (fun x => (w x-2*(x k-c k)^2*w x^2)*f x^2+2*(x k-c k)*w x*f x*fderiv ℝ f x (ek k)) 0 := by
    have T : Ts (fun x : Space => (x k-c k)*w x*f x*f x) := ⟨by have := h.1; fun_prop,h.2.mul_left⟩
    refine (T.d (ek k)).i.h.c (fun x => ?_) ?_
    --> x : Space  ⊢ (fderiv ℝ (fun x => (x.ofLp k - c.ofLp k) * w x * f x * f x) x) (ek k) = …
    · have d := (hasDerivAt_inv (p x)).comp_hasFDerivAt x (((hasFDerivAt_id x).sub_const c).norm_sq.add_const e)
      --> d : HasFDerivAt ((fun y => y⁻¹) ∘ fun x => ‖id x - c‖ ^ 2 + e) (-((‖x - c‖ ^ 2 + e) ^ 2)⁻¹ • 2 • (innerSL ℝ) (id x - c) ∘SL ContinuousLinearMap.id ℝ Space) x
      have := (((((EuclideanSpace.proj k : Space →L[ℝ] ℝ).hasFDerivAt.sub_const (c k)).fun_mul d).fun_mul (h.df x).hasFDerivAt).fun_mul (h.df x).hasFDerivAt).fderiv
      refine (congrArg (fun L : Space →L[ℝ] ℝ => L (ek k)) this).trans ?_
      simp [w,EuclideanSpace.inner_single_right]; field_simp; /-> ⊢ f x * ((x.ofLp k - c.ofLp k) * (‖x - c‖ ^ 2 + e) * (fderiv ℝ f x) (ek k) + ((x.ofLp k - c.ofLp k) * (‖x - c‖ ^ 2 + e) * (fderiv ℝ f x) (ek k) + f x * (-((x.ofLp k - c.ofLp k) ^ 2 * 2) + (‖x - c‖ ^ 2 + e)))) = f x * (f x * (‖x - c‖ ^ 2 + e - (x.ofLp k - c.ofLp k) ^ 2 * 2) + (x.ofLp k - c.ofLp k) * (‖x - c‖ ^ 2 + e) * (fderiv ℝ f x) (ek k) * 2) -/ ring
    --> ⊢ ∫ (x : Space), (fderiv ℝ (fun x => (x.ofLp k - c.ofLp k) * w x * f x * f x) x) (ek k) = 0
    · simpa using integral_mul_fderiv_eq_neg_fderiv_mul_of_integrable (μ:=volume) (f:=fun _ : Space => (1:ℝ)) (g:=fun x : Space => (x k-c k)*w x*f x*f x) (v:=ek k) (by simp) (by simpa using (T.d (ek k)).i) (by simpa using T.i) (by simp) (fun x _ => T.df x)
  have T : Ts (fun x => w x*f x^2) := by simp only [pow_two]; /-> ⊢ Ts fun x => w x * (f x * f x) -/ exact ⟨W.mul (h.1.mul h.1),h.2.mul_left.mul_left⟩
  have := T.i.h.le ((h.g.h.m 4).add (hs univ fun k _ => (K k).m 2)) fun x => by
    --> x : Space
    --> ⊢ w x * f x ^ 2 ≤ 4 * gd f x + ∑ i, 2 * ((w x - 2 * (x.ofLp i - c.ofLp i) ^ 2 * w x ^ 2) * f x ^ 2 + 2 * (x.ofLp i - c.ofLp i) * w x * f x * (fderiv ℝ f x) (ek i))
    have a : ‖x-c‖^2*w x^2≤w x := by simp only [w]; field_simp; /-> ⊢ ‖x - c‖ ^ 2 ≤ ‖x - c‖ ^ 2 + e -/ linarith
    have b (k : Fin 3) := sq_nonneg (2*fderiv ℝ f x (ek k)+(x k-c k)*w x*f x)
    --> b : ∀ (k : Fin 3), 0 ≤ (2 * (fderiv ℝ f x) (ek k) + (x.ofLp k - c.ofLp k) * w x * f x) ^ 2
    have a := mul_le_mul_of_nonneg_right a (sq_nonneg (f x))
    --> a : ‖x - c‖ ^ 2 * w x ^ 2 * f x ^ 2 ≤ w x * f x ^ 2
    simp only [EuclideanSpace.norm_sq_eq,PiLp.sub_apply,Real.norm_eq_abs,sq_abs,gd,Fin.sum_univ_three] at a ⊢
    --> a : ((x.ofLp 0 - c.ofLp 0) ^ 2 + (x.ofLp 1 - c.ofLp 1) ^ 2 + (x.ofLp 2 - c.ofLp 2) ^ 2) * w x ^ 2 * f x ^ 2 ≤ w x * f x ^ 2
    --> ⊢ (long)
    linarith [b 0,b 1,b 2]
  --> this : ∫ (x : Space), w x * f x ^ 2 ≤ (4 * ∫ (x : Space), gd f x) + ∑ i, 2 * 0
  simpa [w] using this
lemma fat {g : ℕ → Cf → ℝ} {f : Cf → ℝ} {C} (I : ∀ n,Integrable (g n)) (P : ∀ n x,0≤g n x) (Q : ∀ x,0≤f x) (L : ∀ n,∫ x,g n x≤C) (T : ∀ᵐ x,Filter.Tendsto (g · x) .atTop (nhds (f x))) : Integrable f ∧ ∫ x,f x≤C := by
  have m := aestronglyMeasurable_of_tendsto_ae _ (fun n => (I n).1) T
  --> m : AEStronglyMeasurable f volume
  have b : ∫⁻ x,ENNReal.ofReal (f x)≤ENNReal.ofReal C := by
    rw [←lintegral_congr_ae (T.mono fun x t => (ENNReal.tendsto_ofReal t).liminf_eq)]
    --> ⊢ ∫⁻ (a : Cf), Filter.liminf (fun a_1 => ENNReal.ofReal (g a_1 a)) Filter.atTop ≤ ENNReal.ofReal C
    refine (lintegral_liminf_le' fun n => (I n).aemeasurable.ennreal_ofReal).trans (Filter.liminf_le_of_frequently_le' (.of_forall fun n => ?_))
    --> n : ℕ  ⊢ ∫⁻ (a : Cf), ENNReal.ofReal (g n a) ∂volume ≤ ENNReal.ofReal C
    rw [←ofReal_integral_eq_lintegral_ofReal (I n) (.of_forall (P n))]; /-> ⊢ ENNReal.ofReal (∫ (x : Cf), g n x ∂volume) ≤ ENNReal.ofReal C -/ exact ENNReal.ofReal_le_ofReal (L n)
  refine ⟨⟨m,(hasFiniteIntegral_iff_ofReal (.of_forall Q)).2 (b.trans_lt ENNReal.ofReal_lt_top)⟩,?_⟩
  --> ⊢ ∫ (x : Cf), f x ≤ C
  rw [integral_eq_lintegral_of_nonneg_ae (.of_forall Q) m]
  --> ⊢ (∫⁻ (a : Cf), ENNReal.ofReal (f a) ∂volume).toReal ≤ C
  exact ENNReal.toReal_le_of_le_ofReal ((integral_nonneg (P 0)).trans (L 0)) b
lemma kbc (F : Facts) (t) (T : t<5 := by omega) : BC (KK t) :=
  (bc _).add (bsum _ fun j J => (bc _).mul ⟨by fun_prop,1,fun x => by have := (f0 F t T j (mr J)).2; simp; /-> this : 0 < ks t j  ⊢ 0 ≤ ks t j * x ^ 2 -/ positivity⟩)
lemma sand (F : Facts) {f} (h : Ts f) (i) (c : Cf → Space) (C : Continuous c) (U : ∀ x y,c (update x i y)=c x) (N : ∀ᵐ x : Cf,x i≠c x) (t) (T : t<2) :
    Integrable (fun x => yu ‖x i-c x‖*f x^2) ∧ (∫ x,KK t ‖x i-c x‖*f x^2)≤(∫ x,yu ‖x i-c x‖*f x^2) ∧ (∫ x,yu ‖x i-c x‖*f x^2)≤(∫ x,KK (t+2) ‖x i-c x‖*f x^2)+0.000004*∫ x,Gd f i x := by
  have P : ∀ᵐ x : Cf,0<‖x i-c x‖ := N.mono fun x n => norm_pos_iff.2 (sub_ne_zero.2 n)
  have I {e : ℝ} (E : 0<e) : Integrable (fun x => (‖x i-c x‖^2+e)⁻¹*f x^2) :=
    BC.im ⟨Continuous.inv₀ (by fun_prop) fun x => by positivity,e⁻¹,fun x => by rw [Real.norm_of_nonneg (by positivity)]; exact inv_anti₀ E (by simp)⟩ h.s
  obtain ⟨a,b⟩ := fat (f:=fun x => (‖x i-c x‖^2+0)⁻¹*f x^2) (C:=4*∫ x,Gd f i x) (fun n => I (e:=1/(n+1)) (by positivity)) (fun _ _ => by positivity) (fun _ => by positivity)
    (fun n => (sli i (I (by positivity))).le ((sli i (h.G i)).m 4) fun r => by simp only [U,update_self,h.Gu]; /-> n : ℕ;  r : Fin 43 → Space  ⊢ ∫ (y : Space), (‖y - c ((sp i) (0, r))‖ ^ 2 + 1 / (↑n + 1))⁻¹ * f (update ((sp i) (0, r)) i y) ^ 2 ≤ 4 * ∫ (y : Space), gd (fun y => f (update ((sp i) (0, r)) i y)) y -/ exact har1 (h.u _ i) _ (by positivity))
    (P.mono fun x p => ((tendsto_one_div_add_atTop_nhds_zero_nat.const_add _).inv₀ (by positivity)).mul_const _)
  --> a : Integrable (fun x => (‖x i - c x‖ ^ 2 + 0)⁻¹ * f x ^ 2) volume
  --> b : ∫ (x : Cf), (‖x i - c x‖ ^ 2 + 0)⁻¹ * f x ^ 2 ≤ 4 * ∫ (x : Cf), Gd f i x
  have K (t) (T : t<5) := ((kbc F t T).cp (fun x : Cf => ‖x i-c x‖)).im h.s
  --> K : ∀ t < 5, Integrable (fun x => KK t ‖x i - c x‖ * f x ^ 2) volume
  have H := (K (t+2) (by omega)).h.add (a.h.m 0.000001)
  --> H : HI volume (fun x => KK (t + 2) ‖x i - c x‖ * f x ^ 2 + 1e-6 * ((‖x i - c x‖ ^ 2 + 0)⁻¹ * f x ^ 2)) (∫ (x : Cf), KK (t + 2) ‖x i - c x‖ * f x ^ 2 ∂volume + 1e-6 * ∫ (x : Cf), (‖x i - c x‖ ^ 2 + 0)⁻¹ * f x ^ 2)
  have l : ∀ᵐ x : Cf,yu ‖x i-c x‖*f x^2≤KK (t+2) ‖x i-c x‖*f x^2+0.000001*((‖x i-c x‖^2+0)⁻¹*f x^2) := P.mono fun x p =>
    (mul_le_mul_of_nonneg_right (kup F t T p) (sq_nonneg _)).trans_eq (by ring)
  have Y : Integrable (fun x => yu ‖x i-c x‖*f x^2) := H.i.mono' (Measurable.aestronglyMeasurable (by have := h.b.1; unfold yu; fun_prop)) (l.mono fun x p => by rwa [Real.norm_of_nonneg (by unfold yu; /-> x : Cf;  p : yu ‖x i - c x‖ * f x ^ 2 ≤ KK (t + 2) ‖x i - c x‖ * f x ^ 2 + 1e-6 * ((‖x i - c x‖ ^ 2 + 0)⁻¹ * f x ^ 2)  ⊢ 0 ≤ Real.exp (-0.25 * ‖x i - c x‖) / ‖x i - c x‖ * f x ^ 2 -/ positivity)])
  refine ⟨Y,integral_mono_ae (K t (by omega)) Y (P.mono fun x p => mul_le_mul_of_nonneg_right (klo F t T p) (sq_nonneg _)),?_⟩
  --> ⊢ ∫ (x : Cf), yu ‖x i - c x‖ * f x ^ 2 ≤ (∫ (x : Cf), KK (t + 2) ‖x i - c x‖ * f x ^ 2) + 4e-6 * ∫ (x : Cf), Gd f i x
  linarith [(integral_mono_ae Y H.i l).trans_eq H.e]
lemma aen {i j : Fin 44} (h : j≠i) : ∀ᵐ x : Cf,x i≠x j := …  -- left out, as it's much like another proof
def Po (u v : ℝ → ℝ) (x : Cf) := ∑ i,(∑ j ∈ Iio i,u ‖x i-x j‖-∑ n ∈ range 13,nZ n*v ‖x i-pt (nR n)‖)
def En (u v : ℝ → ℝ) (f : Cf → ℝ) := ∑ i,(∑ j ∈ Iio i,(∫ x,u ‖x i-x j‖*f x^2)-∑ n ∈ range 13,nZ n*∫ x,v ‖x i-pt (nR n)‖*f x^2)
lemma poh {u v : ℝ → ℝ} {f : Cf → ℝ} (a : ∀ i j,j≠i → Integrable (fun x => u ‖x i-x j‖*f x^2)) (b : ∀ i c,Integrable (fun x => v ‖x i-c‖*f x^2)) : HI volume (fun x => Po u v x*f x^2) (En u v f) := by
  simp only [Po,sum_mul,sub_mul,mul_assoc]
  --> ⊢ HI volume (fun x => ∑ x_1, (∑ i < x_1, u ‖x x_1 - x i‖ * f x ^ 2 - ∑ x_2 ∈ range 13, nZ x_2 * (v ‖x x_1 - pt (nR x_2)‖ * f x ^ 2))) (En u v f)
  exact hs _ fun i _ => (hs _ fun j J => (a i j (mem_Iio.1 J).ne).h).sub (hs _ fun n _ => (b i _).h.m _)
lemma pok (F : Facts) {f : Cf → ℝ} (h : Integrable (fun x => f x^2)) (s t) (S : s<5 := by omega) (T : t<5 := by omega) : HI volume (fun x => Po (KK s) (KK t) x*f x^2) (En (KK s) (KK t) f) :=
  poh (fun i j _ => ((kbc F s S).cp (fun x : Cf => ‖x i-x j‖)).im h) (fun i c => ((kbc F t T).cp (fun x : Cf => ‖x i-c‖)).im h)
def Sy := screened yu 44 22 nuclei
lemma nuc : nuclei=(List.range 13).map fun n => (nZ n,pt (nR n)) := by
  simp [nuclei,List.range_succ,nZ,nR,pt]
lemma pot (x) : Sy.potential x=EN+Po yu yu x := by
  refine congrArg₂ (·+·) ?_ ?_
  --> ⊢ screenedRepulsion yu nuclei = EN
  · have e (i j) : √(∑ k ∈ range 3,(nR i k-nR j k)^2)=‖pt (nR i)-pt (nR j)‖ := by rw [←Real.sqrt_sq (norm_nonneg _),npp]; /-> ⊢ √(∑ k ∈ range 3, (nR i k - nR j k) ^ 2) = √(ds (nR i) (nR j)) -/ rfl
    simp only [EN,e,nuc]; /-> ⊢ screenedRepulsion yu (List.map (fun n => (nZ n, pt (nR n))) (List.range 13)) = ∑ x ∈ range 13, ∑ x_1 ∈ range (12 - x), nZ x * nZ (x + 1 + x_1) * yu ‖pt (nR x) - pt (nR (x + 1 + x_1))‖ -/ simp [List.range_succ,screenedRepulsion,sum_range_succ,add_assoc]
  --> ⊢ ∑ i, (∑ j < i, yu ‖x i - x j‖ - (List.map (fun n => n.1 * yu ‖x i - n.2‖) nuclei).sum) = Po yu yu x
  · sc i I; rw [nuc,List.map_map]; /-> i : Fin 44;  I : i ∈ univ  ⊢ ∑ j < i, yu ‖x i - x j‖ - (List.map ((fun n => n.1 * yu ‖x i - n.2‖) ∘ fun n => (nZ n, pt (nR n))) (List.range 13)).sum = ∑ j < i, yu ‖x i - x j‖ - ∑ n ∈ range 13, nZ n * yu ‖x i - pt (nR n)‖ -/ rfl
lemma both (F : Facts) {f} (h : Ts f) : 0.499824*(∑ i,∫ x,Gd f i x)+En (KK 0) (KK 2) f≤Sy.energy f-EN*∫ x,f x^2 ∧ Sy.energy f-EN*(∫ x,f x^2)≤0.500176*(∑ i,∫ x,Gd f i x)+En (KK 3) (KK 1) f := by
  have A (i j) (n : j≠i) := sand F h i (fun x => x j) (by fun_prop) (by simp [n]) (aen n)
  --> A : ∀ (i j : Fin 44), j ≠ i → ∀ t < 2, Integrable (fun x => yu ‖x i - x j‖ * f x ^ 2) volume ∧ ∫ (x : Cf), KK t ‖x i - x j‖ * f x ^ 2 ≤ ∫ (x : Cf), yu ‖x i - x j‖ * f x ^ 2 ∧ ∫ (x : Cf), yu ‖x i - x j‖ * f x ^ 2 ≤ (∫ (x : Cf), KK (t + 2) ‖x i - x j‖ * f x ^ 2) + 4e-6 * ∫ (x : Cf), Gd f i x
  have B (i c) := sand F h i (fun _ => c) (by fun_prop) (by simp) (Measure.ae_eval_ne (fun _ : Fin 44 => (volume : Measure Space)) i c)
  --> B : ∀ (i : Fin 44) (c : Space), ∀ t < 2, Integrable (fun x => yu ‖x i - c‖ * f x ^ 2) volume ∧ ∫ (x : Cf), KK t ‖x i - c‖ * f x ^ 2 ≤ ∫ (x : Cf), yu ‖x i - c‖ * f x ^ 2 ∧ ∫ (x : Cf), yu ‖x i - c‖ * f x ^ 2 ≤ (∫ (x : Cf), KK (t + 2) ‖x i - c‖ * f x ^ 2) + 4e-6 * ∫ (x : Cf), Gd f i x
  have e : Sy.energy f=(1/2*∑ i,∫ x,Gd f i x)+En yu yu f+EN*∫ x,f x^2 := by
    refine (((((hs univ fun i _ => (h.G i).h).m (1/2)).add (poh (fun i j n => (A i j n 0 (by omega)).1) (fun i c => (B i c 0 (by omega)).1))).add (h.s.h.m EN)).c (fun x => ?_) rfl).e
    --> x : Cf
    --> ⊢ 1 / 2 * ∑ i, Gd f i x + Po yu yu x * f x ^ 2 + EN * f x ^ 2 = kinetic Sy.mass f x + Sy.potential x * f x ^ 2
    rw [pot]; simp only [kinetic,Sy,screened,Gd,←sum_div]; /-> ⊢ 1 / 2 * ∑ i, ∑ k, (fderiv ℝ f x) (Pi.single i (ek k)) ^ 2 + Po yu yu x * f x ^ 2 + EN * f x ^ 2 = (∑ i, ∑ i_1, (fderiv ℝ f x) (Pi.single i (EuclideanSpace.single i_1 1)) ^ 2) / (2 * 1) + (EN + Po yu yu x) * f x ^ 2 -/ ring
  have z (n) : 0≤nZ n := Nat.cast_nonneg _
  rw [e,add_sub_cancel_right]; simp only [En,mul_sum,←sum_add_distrib]
  constructor <;> refine sum_le_sum fun i _ => ?_
  --> i : Fin 44;  x✝ : i ∈ univ
  --> ⊢ (0.499824 * ∫ (x : Cf), Gd f i x) + ((∑ j < i, ∫ (x : Cf), KK 0 ‖x i - x j‖ * f x ^ 2) - ∑ n ∈ range 13, nZ n * ∫ (x : Cf), KK 2 ‖x i - pt (nR n)‖ * f x ^ 2) ≤ (1 / 2 * ∫ (x : Cf), Gd f i x) + ((∑ j < i, ∫ (x : Cf), yu ‖x i - x j‖ * f x ^ 2) - ∑ n ∈ range 13, nZ n * ∫ (x : Cf), yu ‖x i - pt (nR n)‖ * f x ^ 2)
  · have a := sum_le_sum fun j (J : j ∈ Iio i) => (A i j (mem_Iio.1 J).ne 0 (by omega)).2.1
    --> a : ∑ i_1 < i, ∫ (x : Cf), KK 0 ‖x i - x i_1‖ * f x ^ 2 ≤ ∑ i_1 < i, ∫ (x : Cf), yu ‖x i - x i_1‖ * f x ^ 2
    have b := sum_le_sum fun n (_ : n ∈ range 13) => mul_le_mul_of_nonneg_left (B i (pt (nR n)) 0 (by omega)).2.2 (z n)
    --> b : ∑ i_1 ∈ range 13, nZ i_1 * ∫ (x : Cf), yu ‖x i - pt (nR i_1)‖ * f x ^ 2 ≤ ∑ i_1 ∈ range 13, nZ i_1 * ((∫ (x : Cf), KK (0 + 2) ‖x i - pt (nR i_1)‖ * f x ^ 2) + 4e-6 * ∫ (x : Cf), Gd f i x)
    simp only [mul_add,sum_add_distrib,←sum_mul,zs,zero_add] at b; /-> b : … ≤ (∑ x ∈ range 13, nZ x * ∫ (x_1 : Cf), KK 2 ‖x_1 i - pt (nR x)‖ * f x_1 ^ 2) + 44 * (4e-6 * ∫ (x : Cf), Gd f i x) -/ linarith
  --> i : Fin 44;  x✝ : i ∈ univ
  --> ⊢ (1 / 2 * ∫ (x : Cf), Gd f i x) + ((∑ j < i, ∫ (x : Cf), yu ‖x i - x j‖ * f x ^ 2) - ∑ n ∈ range 13, nZ n * ∫ (x : Cf), yu ‖x i - pt (nR n)‖ * f x ^ 2) ≤ (0.500176 * ∫ (x : Cf), Gd f i x) + ((∑ j < i, ∫ (x : Cf), KK 3 ‖x i - x j‖ * f x ^ 2) - ∑ n ∈ range 13, nZ n * ∫ (x : Cf), KK 1 ‖x i - pt (nR n)‖ * f x ^ 2)
  · have a := sum_le_sum fun j (J : j ∈ Iio i) => (A i j (mem_Iio.1 J).ne 1 (by omega)).2.2
    --> a : ∑ i_1 < i, ∫ (x : Cf), yu ‖x i - x i_1‖ * f x ^ 2 ≤ ∑ i_1 < i, ((∫ (x : Cf), KK (1 + 2) ‖x i - x i_1‖ * f x ^ 2) + 4e-6 * ∫ (x : Cf), Gd f i x)
    have b := sum_le_sum fun n (_ : n ∈ range 13) => mul_le_mul_of_nonneg_left (B i (pt (nR n)) 1 (by omega)).2.1 (z n)
    --> b : ∑ i_1 ∈ range 13, nZ i_1 * ∫ (x : Cf), KK 1 ‖x i - pt (nR i_1)‖ * f x ^ 2 ≤ ∑ i_1 ∈ range 13, nZ i_1 * ∫ (x : Cf), yu ‖x i - pt (nR i_1)‖ * f x ^ 2
    simp only [sum_add_distrib,sum_const,Fin.card_Iio,nsmul_eq_mul,Nat.reduceAdd] at a
    --> a : … ≤ (∑ x < i, ∫ (x_1 : Cf), KK 3 ‖x_1 i - x_1 x‖ * f x_1 ^ 2) + ↑↑i * (4e-6 * ∫ (x : Cf), Gd f i x)
    linarith [mul_le_mul_of_nonneg_right (show (i.val:ℝ)≤44 by exact_mod_cast i.2.le) (show 0≤∫ x,Gd f i x by unfold Gd; /-> ⊢ 0 ≤ ∫ (x : Cf), ∑ k, (fderiv ℝ f x) (Pi.single i (ek k)) ^ 2 -/ positivity)]
def pj (u : Space → ℝ) (f : Cf → ℝ) (i : Fin 44) (x : Cf) := u (x i)*∫ y,u y*f (update x i y)
lemma pjm {u f} (U : MemLp u 2) (h : Ts f) (i) (B : BC u) : MemLp (pj u f i) 2 := by
  let c r := ∫ y,u y*f (sp i (y,r))
  have C : Continuous c := by
    rw [←continuousOn_univ]
    --> ⊢ ContinuousOn c Set.univ
    refine continuousOn_integral_of_compact_support (h.2.image (continuous_apply i)) (Continuous.continuousOn ?_) fun r y _ n => ?_
    --> ⊢ Continuous (uncurry fun r y => u y * f ((sp i) (y, r)))
    · have := B.1; have := h.b.1; simp only [spe]; /-> this✝ : Continuous u;  this : Continuous f  ⊢ Continuous (uncurry fun r y => u y * f (i.insertNth y r)) -/ fun_prop
    --> r : Fin 43 → Space;  y : Space;  x✝ : r ∈ Set.univ;  n : y ∉ (fun p => p i) '' tsupport f
    --> ⊢ u y * f ((sp i) (y, r)) = 0
    · rw [image_eq_zero_of_notMem_tsupport (f:=f) fun m => n ⟨_,m,by simp [spe]⟩,mul_zero]
  have S : HasCompactSupport c := .intro (h.2.image (f:=fun (x : Cf) j => x (i.succAbove j)) (by fun_prop)) fun r n => by
    --> r : Fin 43 → Space;  n : r ∉ (fun x j => x (i.succAbove j)) '' tsupport f  ⊢ c r = 0
    have this y : f (sp i (y,r))=0 := image_eq_zero_of_notMem_tsupport fun m => n ⟨_,m,by simp [spe]⟩
    simp [c,this]
  have M : MemLp (fun p : Space×(Fin 43 → Space) => u p.1*c p.2) 2 (volume.prod volume) := by
    rw [memLp_two_iff_integrable_sq (Continuous.aestronglyMeasurable (by have := B.1; clear_value c; fun_prop))]; simp only [mul_pow]
    --> ⊢ Integrable (fun x => u x.1 ^ 2 * c x.2 ^ 2) (volume.prod volume)
    exact U.integrable_sq.mul_prod (C.memLp_of_hasCompactSupport S).integrable_sq
  convert M.comp_measurePreserving (spm i).symm using 1
  --> ⊢ pj u f i = (fun p => u p.1 * c p.2) ∘ ⇑(sp i).symm
  funext x; obtain ⟨p,rfl⟩ := (sp i).surjective x
  --> p : Space × (Fin 43 → Space)
  --> ⊢ pj u f i ((sp i) p) = ((fun p => u p.1 * c p.2) ∘ ⇑(sp i).symm) ((sp i) p)
  simp only [pj,spu,comp_apply,MeasurableEquiv.symm_apply_apply,c]; /-> ⊢ u ((sp i) p i) * ∫ (y : Space), u y * f ((sp i) (y, p.2)) = u p.1 * ∫ (y : Space), u y * f ((sp i) (y, p.2)) -/ simp [spe]
lemma pjs (u f i x) : ∫ y,pj u f i (update x i y)*f (update x i y)=(∫ y,u y*f (update x i y))^2 := by
  simp only [pj,update_self,update_idem]; rw [pow_two,←integral_mul_const]; congr 1; funext y; /-> y : Space  ⊢ (u y * ∫ (y : Space), u y * f (update x i y)) * f (update x i y) = u y * f (update x i y) * ∫ (y : Space), u y * f (update x i y) -/ ring
lemma pji {u f} (U : MemLp u 2) (h : Ts f) (B : BC u) (i) : Integrable (fun x => pj u f i x*f x) :=
  (pjm U h i B).integrable_mul (h.b.1.memLp_of_hasCompactSupport (p:=2) h.2)
lemma bes {u f} (U : MemLp u 2) (h : Ts f) (B : BC u) (I : Integrable u) (P : Pauli 22 f) (N : ∫ x,f x^2=1) : ∑ i,∫ x,pj u f i x*f x≤2*∫ x,u x^2 := by
  have J (i j) : Integrable (fun x => pj u f i x*pj u f j x) := (pjm U h i B).integrable_mul (pjm U h j B)
  have O (i j : Fin 44) (S : i.val<22 ↔ j.val<22) : HI volume (fun x => pj u f i x*pj u f j x) (if i=j then (∫ x,u x^2)*∫ x,pj u f i x*f x else 0) := by
    refine ⟨J i j,?_⟩
    --> ⊢ ∫ (x : Cf), pj u f i x * pj u f j x = if i = j then … else 0
    rw [←(sli i (J i j)).e]; split_ifs with e
    --> e : i = j
    --> ⊢ ∫ (x : Fin 43 → Space) (y : Space), pj u f i (update ((sp i) (0, x)) i y) * pj u f j (update ((sp i) (0, x)) i y) = …
    · subst e; rw [←((sli i (pji U h B i)).m _).e]; congr 1; funext r
      --> S : ↑i < 22 ↔ ↑i < 22;  r : Fin 43 → Space
      --> ⊢ ∫ (y : Space), pj u f i (update ((sp i) (0, r)) i y) * pj u f i (update ((sp i) (0, r)) i y) = (∫ (x : Space), u x ^ 2) * ∫ (y : Space), pj u f i (update ((sp i) (0, r)) i y) * f (update ((sp i) (0, r)) i y)
      rw [pjs]; /-> ⊢ … = (∫ (x : Space), u x ^ 2) * (∫ (y : Space), u y * f (update ((sp i) (0, r)) i y)) ^ 2 -/ simp only [pj,update_self,update_idem,←pow_two,mul_pow,integral_mul_const]
    --> e : ¬i = j
    --> ⊢ ∫ (x : Fin 43 → Space) (y : Space), pj u f i (update ((sp i) (0, x)) i y) * pj u f j (update ((sp i) (0, x)) i y) = 0
    · refine integral_eq_zero_of_ae (.of_forall fun r => ?_)
      --> r : Fin 43 → Space  ⊢ (fun x => ∫ (y : Space), …) r = 0 r
      dsimp only [Pi.zero_apply]; generalize sp i (0,r)=x
      --> x : Fin (43 + 1) → Space  ⊢ ∫ (y : Space), pj u f i (update x i y) * pj u f j (update x i y) = 0
      let g y z := u y*(u z*f (update (update x i y) j z))
      have a (y z) : g y z= -g z y := by
        have : update (update x i y) j z=update (update x i z) j y ∘ Equiv.swap i j := by
          funext k; simp only [comp_apply,update_apply,Equiv.swap_apply_def]; clear * - e; /-> k : Fin (43 + 1)  ⊢ (if k = j then z else if k = i then y else x k) = if (if k = i then j else if k = j then i else k) = j then y else if (if k = i then j else if k = j then i else k) = i then z else x (if k = i then j else if k = j then i else k) -/ grind
        simp only [g]; rw [this,P i j e S]; /-> ⊢ u y * (u z * -f (update (update x i z) j y)) = -(u z * (u y * f (update (update x i z) j y))) -/ ring
      have b := integral_integral_swap (μ:=volume) (ν:=volume) (f:=g) (by
        --> ⊢ Integrable (uncurry g) (volume.prod volume)
        simpa only [uncurry_def,g,mul_assoc] using (h.b.cp (fun p : Space×Space => update (update x i p.1) j p.2)).mi (I.mul_prod I))
      --> b : ∫ (x : Space) (y : Space), g x y = ∫ (y : Space) (x : Space), g x y
      conv_rhs at b => enter [2,z,2,y]; rw [a]
      --> b : ∫ (x : Space) (y : Space), g x y = ∫ (z : Space) (y : Space), -g z y
      simp only [integral_neg] at b
      --> b : ∫ (x : Space) (y : Space), g x y = -∫ (x : Space) (y : Space), g x y
      trans u (x j)*(∫ y,u y*f (update x i y))*∫ y,∫ z,g y z
      --> ⊢ … = (u (x j) * ∫ (y : Space), u y * f (update x i y)) * ∫ (y : Space) (z : Space), g y z
      · rw [←integral_const_mul]; congr 1; funext y; simp only [pj,g,integral_const_mul,update_self,update_idem,update_of_ne (Ne.symm e)]; /-> y : Space  ⊢ (u y * …) * (u (x j) * ∫ (y_1 : Space), u y_1 * f (update (update x i y) j y_1)) = (u (x j) * ∫ (y : Space), u y * f (update x i y)) * (u y * ∫ (y_1 : Space), u y_1 * f (update (update x i y) j y_1)) -/ ring
      --> ⊢ (u (x j) * ∫ (y : Space), u y * f (update x i y)) * ∫ (y : Space) (z : Space), g y z = 0
      · exact mul_eq_zero_of_right _ (by linarith)
  have K (s : Finset (Fin 44)) (S : ∀ i ∈ s,∀ j ∈ s,(i.val<22 ↔ j.val<22)) : ∑ i ∈ s,∫ x,pj u f i x*f x≤∫ x,u x^2 := by
    have a := hs s fun i _ => (pji U h B i).h
    --> a : HI volume (fun x => ∑ i ∈ s, pj u f i x * f x) (∑ i ∈ s, ∫ (x : Cf), pj u f i x * f x)
    have b := hs s fun i I => hs s fun j J => O i j (S i I j J)
    --> b : HI volume (fun x => ∑ i ∈ s, ∑ i_1 ∈ s, pj u f i x * pj u f i_1 x) (∑ i ∈ s, ∑ i_1 ∈ s, if i = i_1 then (∫ (x : Space), u x ^ 2) * ∫ (x : Cf), pj u f i x * f x else 0)
    simp only [sum_ite_eq,sum_ite_mem,inter_self,←mul_sum,←sum_mul] at a b
    --> a : HI volume (fun x => (∑ i ∈ s, pj u f i x) * f x) (∑ i ∈ s, ∫ (x : Cf), pj u f i x * f x)
    --> b : HI volume (fun x => (∑ i ∈ s, pj u f i x) * ∑ i ∈ s, pj u f i x) ((∫ (x : Space), u x ^ 2) * ∑ i ∈ s, ∫ (x : Cf), pj u f i x * f x)
    generalize (∑ i ∈ s,∫ x,pj u f i x*f x)=t at a b ⊢
    --> t : ℝ;  a : HI volume (fun x => (∑ i ∈ s, pj u f i x) * f x) t
    --> b : HI volume (fun x => (∑ i ∈ s, pj u f i x) * ∑ i ∈ s, pj u f i x) ((∫ (x : Space), u x ^ 2) * t)
    --> ⊢ t ≤ ∫ (x : Space), u x ^ 2
    have c := (a.m (2*t)).le (b.add (h.s.h.m (t^2))) fun x => by linarith [sq_nonneg (∑ i ∈ s,pj u f i x-t*f x)]
    --> c : 2 * t * t ≤ (∫ (x : Space), u x ^ 2) * t + t ^ 2 * ∫ (x : Fin 44 → Space), f x ^ 2
    rw [N] at c; /-> c : 2 * t * t ≤ (∫ (x : Space), u x ^ 2) * t + t ^ 2 * 1 -/ nlinarith [show 0≤∫ x,u x^2 by positivity]
  rw [←sum_filter_add_sum_filter_not univ (fun i : Fin 44 => i.val<22),two_mul]
  --> ⊢ (∑ x with ↑x < 22, ∫ (x_1 : Cf), pj u f x x_1 * f x_1) + ∑ x with ¬↑x < 22, ∫ (x_1 : Cf), pj u f x x_1 * f x_1 ≤ (∫ (x : Space), u x ^ 2) + ∫ (x : Space), u x ^ 2
  apply add_le_add <;> apply K <;> simp only [mem_filter] <;> intros <;> omega
lemma cnt (c : ℝ) : ∑ i : Fin 44,∑ _j ∈ Iio i,c=946*c := by
  simp only [sum_const,Fin.card_Iio,←sum_smul]; rw [show ∑ i : Fin 44,i.val=946 by decide]; /-> ⊢ 946 • c = 946 * c -/ simp
def LB := EN+946*kz 0-EC-44*(par 1+par 2+44*kz 2)-2*∑ k ∈ range 22,∑ i ∈ range nM,∑ j ∈ range nM,VV i k*VV j k*SS i j
lemma lower (F : Facts) {f} (S : Sy.IsState f) : LB≤Sy.energy f := by
  have h : Ts f := ⟨S.1,S.2.1⟩
  have N := S.2.2.2
  --> N : ∫ (x : Fin 44 → Space), f x ^ 2 = 1
  have p (i) (I : i ∈ range nM) := (f4 F i (mr I)).2
  --> p : ∀ i ∈ range nM, 0 < xa i
  have B (k) : BC (uu k) := bsum _ fun i I => (bc _).mul (gbc (p i I).le _)
  have M : BC Mx := bsum _ fun i I => (bc _).mul (gbc (p i I).le _)
  have Q (k) : HI volume (fun x => uu k x^2) (∑ i ∈ range nM,∑ j ∈ range nM,VV i k*VV j k*SS i j) :=
    (hs _ fun i I => hs _ fun j J => (g2 (add_pos (p i I) (p j J)) (xR i) (xR j)).m (VV i k*VV j k)).c (fun x => by simp only [uu,pow_two,sum_mul_sum]; scs; ring) rfl
  have U (k) : MemLp (uu k) 2 := (memLp_two_iff_integrable_sq (B k).1.aestronglyMeasurable).2 (Q k).i
  have m (i) := (M.cp (fun x : Cf => x i)).im h.s
  --> m : ∀ (i : Fin 44), Integrable (fun x => Mx (x i) * f x ^ 2) volume
  have a := sum_le_sum fun i (_ : i ∈ univ) => (sli i (m i)).le ((((sli i (h.G i)).m 0.499824).add ((sli i h.s).m (par 1))).add (hs (range 22) fun k _ => sli i (pji (U k) h (B k) i))) fun r => by
    --> i : Fin 44;  x✝ : i ∈ univ;  r : Fin 43 → Space
    --> ⊢ ∫ (y : Space), Mx (update ((sp i) (0, r)) i y i) * f (update ((sp i) (0, r)) i y) ^ 2 ≤ ((0.499824 * ∫ (y : Space), Gd f i (update ((sp i) (0, r)) i y)) + par 1 * ∫ (y : Space), f (update ((sp i) (0, r)) i y) ^ 2) + ∑ i_1 ∈ range 22, ∫ (y : Space), pj (uu i_1) f i (update ((sp i) (0, r)) i y) * f (update ((sp i) (0, r)) i y)
    simp only [pjs,update_self,h.Gu]; /-> ⊢ ∫ (y : Space), Mx y * f (update ((sp i) (0, r)) i y) ^ 2 ≤ ((0.499824 * ∫ (y : Space), gd (fun y => f (update ((sp i) (0, r)) i y)) y) + …) + ∑ x ∈ range 22, (∫ (y : Space), uu x y * f (update ((sp i) (0, r)) i y)) ^ 2 -/ exact one F (h.u _ i)
  --> a : ∑ i, ∫ (x : Cf), Mx (x i) * f x ^ 2 ≤ ∑ i, (((0.499824 * ∫ (x : Cf), Gd f i x) + par 1 * ∫ (x : Cf), f x ^ 2) + ∑ i_1 ∈ range 22, ∫ (x : Cf), pj (uu i_1) f i x * f x)
  have b := sum_le_sum fun k (_ : k ∈ range 22) => bes (U k) h (B k) (hs _ fun i I => (g1 (p i I) _).m _).i S.2.2.1 N
  --> b : ∑ i ∈ range 22, ∑ i_1, ∫ (x : Cf), pj (uu i) f i_1 x * f x ≤ ∑ i ∈ range 22, 2 * ∫ (x : Space), uu i x ^ 2
  have c := (h.s.h.m (946*kz 0-EC-44*(par 2+44*kz 2))).le ((pok F h.s 0 2).add (hs univ fun i _ => (m i).h)) fun x => by
    --> x : Fin 44 → Space
    --> ⊢ (946 * kz 0 - EC - 44 * (par 2 + 44 * kz 2)) * f x ^ 2 ≤ Po (KK 0) (KK 2) x * f x ^ 2 + ∑ i, Mx (x i) * f x ^ 2
    rw [←sum_mul,←add_mul]; apply mul_le_mul_of_nonneg_right _ (sq_nonneg _)
    --> ⊢ 946 * kz 0 - EC - 44 * (par 2 + 44 * kz 2) ≤ Po (KK 0) (KK 2) x + ∑ i, Mx (x i)
    have u := ons F x; have v := sum_le_sum fun i (_ : i ∈ univ) => ule F (x i)
    --> u : ∑ i, U1 (x i) - ∑ i, U2 (x i) - EC ≤ ∑ i, ∑ j < i, (KK 0 ‖x i - x j‖ - kz 0)
    --> v : ∑ i, ∑ n ∈ range 13, nZ n * KK 2 ‖x i - pt (nR n)‖ ≤ ∑ i, (44 * kz 2 + par 2 + Mx (x i) + U1 (x i) - U2 (x i))
    simp only [Po,sum_sub_distrib,sum_add_distrib,cnt] at u v ⊢
    --> u : ∑ i, U1 (x i) - ∑ i, U2 (x i) - EC ≤ ∑ x_1, ∑ x_2 < x_1, KK 0 ‖x x_1 - x x_2‖ - 946 * kz 0
    --> v : … ≤ ∑ x, 44 * kz 2 + ∑ x, par 2 + ∑ x_1, Mx (x x_1) + ∑ x_1, U1 (x x_1) - ∑ x_1, U2 (x x_1)
    --> ⊢ … ≤ ∑ x_1, ∑ j < x_1, KK 0 ‖x x_1 - x j‖ - ∑ x_1, ∑ n ∈ range 13, nZ n * KK 2 ‖x x_1 - pt (nR n)‖ + ∑ i, Mx (x i)
    simp only [sum_const,card_fin,nsmul_eq_mul,Nat.cast_ofNat] at v; /-> v : … ≤ 44 * (44 * kz 2) + 44 * par 2 + ∑ x_1, Mx (x x_1) + ∑ x_1, U1 (x x_1) - ∑ x_1, U2 (x x_1) -/ linarith
  --> c : (946 * kz 0 - EC - 44 * (par 2 + 44 * kz 2)) * ∫ (x : Fin 44 → Space), f x ^ 2 ≤ En (KK 0) (KK 2) f + ∑ i, ∫ (x : Cf), Mx (x i) * f x ^ 2 ∂volume
  have d := (both F h).1
  --> d : (0.499824 * ∑ i, ∫ (x : Cf), Gd f i x) + En (KK 0) (KK 2) f ≤ Sy.energy f - EN * ∫ (x : Cf), f x ^ 2
  simp only [sum_add_distrib,←mul_sum,N,fun k => (Q k).e,sum_const,card_fin,nsmul_eq_mul,Nat.cast_ofNat] at a b c d
  --> a : ∑ i, ∫ (x : Cf), Mx (x i) * f x ^ 2 ≤ (0.499824 * ∑ i, ∫ (x : Cf), Gd f i x) + par 1 * (44 * 1) + ∑ x, ∑ i ∈ range 22, ∫ (x_1 : Cf), pj (uu i) f x x_1 * f x_1
  --> b : … ≤ 2 * ∑ i ∈ range 22, ∑ i_1 ∈ range nM, ∑ j ∈ range nM, VV i_1 i * VV j i * SS i_1 j
  --> c : (946 * kz 0 - EC - 44 * (par 2 + 44 * kz 2)) * 1 ≤ En (KK 0) (KK 2) f + ∑ i, ∫ (x : Cf), Mx (x i) * f x ^ 2 ∂volume
  --> d : (0.499824 * ∑ i, ∫ (x : Cf), Gd f i x) + En (KK 0) (KK 2) f ≤ Sy.energy f - EN * 1
  rw [sum_comm] at b; unfold LB; /-> b : ∑ y, ∑ x ∈ range 22, ∫ (x_1 : Cf), pj (uu x) f y x_1 * f x_1 ≤ …  ⊢ EN + 946 * kz 0 - EC - 44 * (par 1 + par 2 + 44 * kz 2) - 2 * ∑ k ∈ range 22, ∑ i ∈ range nM, ∑ j ∈ range nM, VV i k * VV j k * SS i j ≤ Sy.energy f -/ linarith
end
section
abbrev Pm := Equiv.Perm (Fin 44)
abbrev same (p q : Fin 44) := p.val<22 ↔ q.val<22
lemma hex : ∃ H : Finset Pm,∀ s,s ∈ H ↔ ∀ k,same (s k) k := (Set.toFinite {s : Pm | ∀ k,same (s k) k}).exists_finset
def HH := hex.choose
lemma mh {s} : s ∈ HH ↔ ∀ k,same (s k) k := hex.choose_spec s
lemma hsw {s i j} (h : s ∈ HH) (e : same i j) : s*Equiv.swap i j ∈ HH := mh.2 fun k => (mh.1 h _).trans (by
  --> ⊢ ↑((Equiv.swap i j) k) < 22 ↔ ↑k < 22
  change same (Equiv.swap i j k) k
  rw [Equiv.swap_apply_def]; unfold same at *; /-> e : ↑i < 22 ↔ ↑j < 22  ⊢ ↑(if k = i then j else if k = j then i else k) < 22 ↔ ↑k < 22 -/ split_ifs <;> omega)
@[irreducible] def sn (s : Pm) : ℝ := ((Equiv.Perm.sign s:ℤ):ℝ)
lemma sn2 (s) : sn s*sn s=1 := by unfold sn; /-> ⊢ ↑↑(Equiv.Perm.sign s) * ↑↑(Equiv.Perm.sign s) = 1 -/ rw [←Int.cast_mul,Int.units_coe_mul_self,Int.cast_one]
lemma snw (s) {i j} (h : i≠j) : sn (s*Equiv.swap i j)= -sn s := by simp [sn,h]
def Sl (A : Fin 44 → Fin 44 → Space → ℝ) (x : Cf) := ∑ s ∈ HH,sn s*∏ k,A k (s k) (x k)
lemma slp (u) : Pauli 22 (Sl fun _ => u) := by
  intro i j n e x
  --> i j : Fin 44;  n : i ≠ j;  e : ↑i < 22 ↔ ↑j < 22;  x : Fin 44 → Space
  --> ⊢ Sl (fun x => u) (x ∘ ⇑(Equiv.swap i j)) = -Sl (fun x => u) x
  unfold Sl; rw [←sum_neg_distrib]
  --> ⊢ ∑ s ∈ HH, sn s * ∏ k, (fun x => u) k (s k) ((x ∘ ⇑(Equiv.swap i j)) k) = ∑ x_1 ∈ HH, -(sn x_1 * ∏ k, (fun x => u) k (x_1 k) (x k))
  refine sum_equiv (Equiv.mulRight (Equiv.swap i j)) (fun s => ⟨fun h => hsw h e,fun h => by simpa using hsw h e⟩) fun s _ => ?_
  --> s : Pm;  x✝ : s ∈ HH
  --> ⊢ … = -(sn ((Equiv.mulRight (Equiv.swap i j)) s) * ∏ k, (fun x => u) k (((Equiv.mulRight (Equiv.swap i j)) s) k) (x k))
  simp only [Equiv.coe_mulRight,snw s n,neg_mul,neg_neg]
  --> ⊢ sn s * ∏ x_1, u (s x_1) ((x ∘ ⇑(Equiv.swap i j)) x_1) = sn s * ∏ k, u ((s * Equiv.swap i j) k) (x k)
  rw [←Equiv.prod_comp (Equiv.swap i j)]; /-> ⊢ sn s * ∏ i_1, u (s ((Equiv.swap i j) i_1)) ((x ∘ ⇑(Equiv.swap i j)) ((Equiv.swap i j) i_1)) = … -/ simp
lemma slq {A} {w : Cf → ℝ} {a : Pm → Pm → ℝ} (h : ∀ s t : Pm,HI volume (fun x => w x*∏ k,(A k (s k) (x k)*A k (t k) (x k):ℝ)) (a s t)) : HI volume (fun x => w x*Sl A x^2) (∑ s ∈ HH,∑ t ∈ HH,sn s*sn t*a s t) :=
  (hs _ fun s _ => hs _ fun t _ => (h s t).m _).c (fun x => by rw [Sl,pow_two,sum_mul_sum]; simp only [mul_sum,prod_mul_distrib]; scs; ring) rfl
lemma hpr {f : Fin 44 → Space → ℝ} (h : ∀ k,Integrable (f k)) : HI volume (fun x : Cf => ∏ k,f k (x k)) (∏ k,∫ y,f k y) := ⟨.fintype_prod h,integral_fintype_prod_volume_eq_prod f⟩
lemma pr1 {f : Fin 44 → Space → ℝ} (h : ∀ k,Integrable (f k)) {w : Space → ℝ} (W : BC w) (i) : HI volume (fun x : Cf => w (x i)*∏ k,f k (x k)) ((∫ y,w y*f i y)*∏ k ∈ univ.erase i,∫ y,f k y) := by
  refine (hpr (f:=fun k y => (if k=i then w y else 1)*f k y) fun k => by split_ifs; exacts [W.im (h k),(bc 1).im (h k)]).c (fun x => by rw [prod_mul_distrib]; simp) ?_
  --> ⊢ ∏ k, ∫ (y : Space), (if k = i then w y else 1) * f k y = (∫ (y : Space), w y * f i y) * …
  rw [←mul_prod_erase _ _ (mem_univ i)]; /-> ⊢ (∫ (y : Space), (if i = i then w y else 1) * f i y) * ∏ x ∈ univ.erase i, ∫ (y : Space), (if x = i then w y else 1) * f x y = … -/ exact congrArg₂ _ (by simp) (prod_congr rfl fun k K => by simp [ne_of_mem_erase K])
lemma pr2 {f : Fin 44 → Space → ℝ} (h : ∀ k,Integrable (f k)) {w : Space×Space → ℝ} (W : BC w) {i j} (n : j≠i) : HI volume (fun x : Cf => w (x i,x j)*∏ k,f k (x k)) ((∫ p,w p*(f i p.1*f j p.2))*∏ k ∈ (univ.erase i).erase j,∫ y,f k y) := by
  have I := (W.cp (fun x : Cf => (x i,x j))).im (hpr h).i
  --> I : Integrable (fun x => w (x i, x j) * ∏ k, f k (x k)) volume
  have J := W.im ((h i).mul_prod (h j))
  --> J : Integrable (fun x => w x * (f i x.1 * f j x.2)) (volume.prod volume)
  obtain ⟨u,U⟩ : ∃ u : Space → ℝ,HI volume u 1 := ⟨_,((g1 one_pos 0).m (vol 1)⁻¹).c (fun _ => rfl) (inv_mul_cancel₀ (vp one_pos).ne')⟩
  let v z := ∫ y,w (y,z)*(f i y*f j z)
  have G := hpr (f:=fun k => if k=i then u else if k=j then v else f k) fun k => by split_ifs; /-> k : Fin 44;  h✝ : k = i  ⊢ Integrable u volume -/ exacts [U.i,J.integral_prod_right,h k]
  --> G : HI volume (fun x => ∏ k, (if k = i then u else if k = j then v else f k) (x k)) (∏ k, ∫ (y : Space), (if k = i then u else if k = j then v else f k) y)
  have P (a : Fin 44 → ℝ) : ∏ k,a k=a i*(a j*∏ k ∈ (univ.erase i).erase j,a k) := by rw [mul_prod_erase _ _ (by simp [n]),mul_prod_erase _ _ (mem_univ i)]
  have a (k) (K : k ∈ (univ.erase i).erase j) : k≠i := ne_of_mem_erase (mem_of_mem_erase K)
  have b (k) (K : k ∈ (univ.erase i).erase j) : k≠j := ne_of_mem_erase K
  generalize (univ.erase i).erase j=S at *
  --> S : Finset (Fin 44);  P : ∀ (a : Fin 44 → ℝ), ∏ k, a k = a i * (a j * ∏ k ∈ S, a k)
  --> a : ∀ k ∈ S, k ≠ i;  b : ∀ k ∈ S, k ≠ j  ⊢ HI volume … (… * ∏ k ∈ S, ∫ (y : Space), f k y)
  refine ⟨I,(sleq i I G.i fun x => ?_).trans (G.e.trans ?_)⟩
  --> x : Fin 44 → Space
  --> ⊢ ∫ (y : Space), w (update x i y i, update x i y j) * ∏ k, f k (update x i y k) = ∫ (y : Space), ∏ k, (if k = i then u else if k = j then v else f k) (update x i y k)
  · simp +contextual only [P,update_apply,a,b,n,if_true,if_false]
    --> ⊢ ∫ (y : Space), w (y, x j) * (f i y * (f j (x j) * ∏ x_1 ∈ S, f x_1 (x x_1))) = ∫ (y : Space), u y * (v (x j) * ∏ x_1 ∈ S, f x_1 (x x_1))
    simp only [v,←mul_assoc,integral_mul_const,U.e,one_mul]
  --> ⊢ ∏ k, ∫ (y : Space), (if k = i then u else if k = j then v else f k) y = … * ∏ k ∈ S, ∫ (y : Space), f k y
  · simp +contextual only [P,a,b,n,if_true,if_false,U.e,one_mul]
    --> ⊢ (∫ (y : Space), v y) * ∏ x ∈ S, ∫ (y : Space), f x y = … * ∏ x ∈ S, ∫ (y : Space), f x y
    exact congrArg₂ _ (integral_prod_symm _ J).symm rfl
section
variable {u : Fin 44 → Space → ℝ} (O : ∀ p q,same p q → ∫ y,u p y*u q y=if p=q then 1 else 0)
include O
lemma sl1 (A : Fin 44 → Fin 44 → Space → ℝ) (i) (E : ∀ k,k≠i → A k=u) (I : ∀ k p q,Integrable (fun y => A k p y*A k q y)) {w : Space → ℝ} (W : BC w) : ∫ x,w (x i)*Sl A x^2=∑ s ∈ HH,∫ y,w y*(A i (s i) y*A i (s i) y) := by
  rw [(slq (A:=A) fun s t => pr1 (fun k => I k (s k) (t k)) W i).e]; sc s S
  --> s : Pm;  S : s ∈ HH
  --> ⊢ ∑ t ∈ HH, sn s * sn t * ((∫ (y : Space), w y * (A i (s i) y * A i (t i) y)) * ∏ k ∈ univ.erase i, ∫ (y : Space), A k (s k) y * A k (t k) y) = …
  rw [sum_eq_single_of_mem s S,sn2,one_mul,prod_eq_one,mul_one]
  --> ⊢ ∀ x ∈ univ.erase i, ∫ (y : Space), A x (s x) y * A x (s x) y = 1
  · intro k K; /-> k : Fin 44;  K : k ∈ univ.erase i  ⊢ ∫ (y : Space), A k (s k) y * A k (s k) y = 1 -/ rw [E k (ne_of_mem_erase K),O _ _ Iff.rfl,if_pos rfl]
  --> ⊢ ∀ b ∈ HH, b ≠ s → sn s * sn b * ((∫ (y : Space), w y * (A i (s i) y * A i (b i) y)) * ∏ k ∈ univ.erase i, ∫ (y : Space), A k (s k) y * A k (b k) y) = 0
  · intro t T n
    --> t : Pm;  T : t ∈ HH;  n : t ≠ s
    --> ⊢ sn s * sn t * ((∫ (y : Space), w y * (A i (s i) y * A i (t i) y)) * ∏ k ∈ univ.erase i, ∫ (y : Space), A k (s k) y * A k (t k) y) = 0
    obtain ⟨k,a,b⟩ : ∃ k,k≠i ∧ s k≠t k := by
      by_contra! c; apply n; refine Equiv.ext fun k => ?_
      --> c : ∀ (k : Fin 44), k ≠ i → s k = t k;  k : Fin 44  ⊢ t k = s k
      obtain ⟨l,L⟩ := s.surjective (t k); have := @Equiv.injective _ _ t l k; clear * - c L this; /-> l : Fin 44;  L : s l = t k;  this : t l = t k → l = k -/ grind
    rw [prod_eq_zero (i:=k) (by simp [a]),mul_zero,mul_zero]
    --> ⊢ ∫ (y : Space), A k (s k) y * A k (t k) y = 0
    rw [E k a,O _ _ ((mh.1 S k).trans (mh.1 T k).symm),if_neg b]
def W4 (w : Space×Space → ℝ) (a b c d : Space → ℝ) := ∫ p,w p*((a p.1*b p.1)*(c p.2*d p.2))
def TT (w) (u : Fin 44 → Space → ℝ) (p q) := W4 w (u p) (u p) (u q) (u q)-if same p q then W4 w (u p) (u q) (u q) (u p) else 0
lemma sl2 (I : ∀ p q,Integrable (fun y => u p y*u q y)) {w : Space×Space → ℝ} (W : BC w) {i j} (n : j≠i) : ∫ x,w (x i,x j)*Sl (fun _ => u) x^2=∑ s ∈ HH,TT w u (s i) (s j) := by
  rw [(slq (A:=fun _ => u) fun s t => pr2 (fun k => I (s k) (t k)) W n).e]; sc s S
  --> s : Pm;  S : s ∈ HH
  --> ⊢ ∑ t ∈ HH, sn s * sn t * ((∫ (p : Space × Space), w p * (u (s i) p.1 * u (t i) p.1 * (u (s j) p.2 * u (t j) p.2))) * ∏ k ∈ (univ.erase i).erase j, ∫ (y : Space), u (s k) y * u (t k) y) = TT w u (s i) (s j)
  have ne : s*Equiv.swap i j≠s := by simp [n.symm]
  have m : s*Equiv.swap i j ∈ HH ↔ same (s i) (s j) := ⟨fun h => by
    --> h : s * Equiv.swap i j ∈ HH  ⊢ same (s i) (s j)
    have := mh.1 h j; rw [Equiv.Perm.mul_apply,Equiv.swap_apply_right] at this; exact this.trans (mh.1 S j).symm,fun h => hsw S ((mh.1 S i).symm.trans (h.trans (mh.1 S j)))⟩
  trans ∑ t ∈ HH,((if t=s then W4 w (u (s i)) (u (s i)) (u (s j)) (u (s j)) else 0)-if t=s*Equiv.swap i j then W4 w (u (s i)) (u (s j)) (u (s j)) (u (s i)) else 0)
  --> ⊢ … = ∑ t ∈ HH, ((if t = s then W4 w (u (s i)) (u (s i)) (u (s j)) (u (s j)) else 0) - if t = s * Equiv.swap i j then W4 w (u (s i)) (u (s j)) (u (s j)) (u (s i)) else 0)
  · sc t T
    --> t : Pm;  T : t ∈ HH
    --> ⊢ sn s * sn t * ((∫ (p : Space × Space), w p * (u (s i) p.1 * u (t i) p.1 * (u (s j) p.2 * u (t j) p.2))) * ∏ k ∈ (univ.erase i).erase j, ∫ (y : Space), u (s k) y * u (t k) y) = (if t = s then W4 w (u (s i)) (u (s i)) (u (s j)) (u (s j)) else 0) - if t = s * Equiv.swap i j then W4 w (u (s i)) (u (s j)) (u (s j)) (u (s i)) else 0
    have e : (∀ k ∈ (univ.erase i).erase j,s k=t k) ↔ t=s ∨ t=s*Equiv.swap i j := by
      simp only [mem_erase,mem_univ,and_true,Equiv.ext_iff,Equiv.Perm.mul_apply,Equiv.swap_apply_def]
      --> ⊢ (∀ (k : Fin 44), k ≠ j ∧ k ≠ i → s k = t k) ↔ (∀ (x : Fin 44), t x = s x) ∨ ∀ (x : Fin 44), t x = s (if x = i then j else if x = j then i else x)
      obtain ⟨a,A⟩ := s.surjective (t i); obtain ⟨b,B⟩ := s.surjective (t j)
      --> a : Fin 44;  A : s a = t i;  b : Fin 44;  B : s b = t j
      have x := @Equiv.injective _ _ t a i; have y := @Equiv.injective _ _ t b j; have z := @Equiv.injective _ _ t i j
      --> x : t a = t i → a = i;  y : t b = t j → b = j;  z : t i = t j → i = j
      clear * - A B x y z n
      constructor
      --> ⊢ (∀ (k : Fin 44), k ≠ j ∧ k ≠ i → s k = t k) → (∀ (x : Fin 44), t x = s x) ∨ ∀ (x : Fin 44), t x = s (if x = i then j else if x = j then i else x)
      · intro h
        --> h : ∀ (k : Fin 44), k ≠ j ∧ k ≠ i → s k = t k
        have : a=i ∨ a=j := by grind
        have : b=i ∨ b=j := by grind
        by_cases a=i
        --> h✝ : a = i
        · left; /-> ⊢ ∀ (x : Fin 44), t x = s x -/ grind
        --> h✝ : ¬a = i
        · right; /-> ⊢ ∀ (x : Fin 44), t x = s (if x = i then j else if x = j then i else x) -/ grind
      --> ⊢ ((∀ (x : Fin 44), t x = s x) ∨ …) → ∀ (k : Fin 44), k ≠ j ∧ k ≠ i → s k = t k
      · grind
    simp only [fun k => O _ _ ((mh.1 S k).trans (mh.1 T k).symm),prod_boole,e]
    --> ⊢ sn s * sn t * (… * if t = s ∨ t = s * Equiv.swap i j then 1 else 0) = …
    by_cases a : t=s
    --> a : t = s
    · simp only [a,ne.symm,true_or,if_true,if_false,sn2,W4]; /-> ⊢ 1 * ((∫ (p : Space × Space), w p * (u (s i) p.1 * u (s i) p.1 * (u (s j) p.2 * u (s j) p.2))) * 1) = (∫ (p : Space × Space), w p * (u (s i) p.1 * u (s i) p.1 * (u (s j) p.2 * u (s j) p.2))) - 0 -/ ring
    --> a : ¬t = s
    by_cases b : t=s*Equiv.swap i j
    --> b : t = s * Equiv.swap i j
    · simp [b,n.symm,snw s n.symm,sn2,W4]
    --> b : ¬t = s * Equiv.swap i j
    · simp [a,b]
  --> ⊢ ∑ t ∈ HH, ((if t = s then W4 w (u (s i)) (u (s i)) (u (s j)) (u (s j)) else 0) - if t = s * Equiv.swap i j then W4 w (u (s i)) (u (s j)) (u (s j)) (u (s i)) else 0) = TT w u (s i) (s j)
  · simp only [sum_sub_distrib,sum_ite_eq',S,m,if_true,TT]
end
lemma tts {w : Space×Space → ℝ} (h : ∀ p,w p.swap=w p) (u) (s : Pm) : ∑ i,∑ j ∈ Iio i,TT w u (s i) (s j)=(∑ p,∑ q,TT w u p q)/2 := by
  have e (a b c d) : W4 w a b c d=W4 w c d a b := by
    refine (integral_prod_swap (μ:=volume) (ν:=volume) _).symm.trans (integral_congr_ae (.of_forall fun p => ?_))
    --> p : Space × Space
    --> ⊢ (fun z => w z.swap * (a z.swap.1 * b z.swap.1 * (c z.swap.2 * d z.swap.2))) p = (fun p => w p * (c p.1 * d p.1 * (a p.2 * b p.2))) p
    simp only [h,Prod.fst_swap,Prod.snd_swap]; /-> ⊢ w p * (a p.2 * b p.2 * (c p.1 * d p.1)) = w p * (c p.1 * d p.1 * (a p.2 * b p.2)) -/ ring
  have t := tri (fun i j => TT w u (s i) (s j)) fun i j => congrArg₂ (·-·) (e ..) (if_congr Iff.comm (e ..) rfl)
  --> t : 2 * ∑ i, ∑ j < i, TT w u (s i) (s j) = ∑ i, ∑ j, TT w u (s i) (s j) - ∑ i, TT w u (s i) (s i)
  have z (p) : TT w u p p=0 := by simp [TT,same]
  simp only [z,sum_const_zero,fun p => Equiv.sum_comp s (TT w u p)] at t
  --> t : 2 * ∑ i, ∑ j < i, TT w u (s i) (s j) = ∑ x, ∑ i, TT w u (s x) i - 0
  rw [Equiv.sum_comp s (fun p => ∑ q,TT w u p q)] at t; /-> t : 2 * ∑ i, ∑ j < i, TT w u (s i) (s j) = ∑ i, ∑ q, TT w u i q - 0 -/ linarith
lemma sls {u : Fin 44 → Space → ℝ} (h : ∀ p,ContDiff ℝ (⊤:ℕ∞) (u p)) : ContDiff ℝ (⊤:ℕ∞) (Sl fun _ => u) :=
  ContDiff.sum fun s _ => contDiff_const.mul (contDiff_prod fun k _ => (h _).comp (contDiff_apply ℝ Space k))
lemma sld {u : Fin 44 → Space → ℝ} (h : ∀ p,ContDiff ℝ (⊤:ℕ∞) (u p)) (x i v) : fderiv ℝ (Sl fun _ => u) x (Pi.single i v)=Sl (fun k => if k=i then fun p y => fderiv ℝ (u p) y v else u) x := by
  have d := dup ((sls h).differentiable (by simp)) x i (x i) v
  --> d : (fderiv ℝ (Sl fun x => u) (update x i (x i))) (Pi.single i v) = (fderiv ℝ (fun y => Sl (fun x => u) (update x i y)) (x i)) v
  rw [update_eq_self] at d; rw [d]
  --> d : (fderiv ℝ (Sl fun x => u) x) (Pi.single i v) = (fderiv ℝ (fun y => Sl (fun x => u) (update x i y)) (x i)) v
  --> ⊢ (fderiv ℝ (fun y => Sl (fun x => u) (update x i y)) (x i)) v = …
  have a (k) (K : k ∈ univ.erase i) : k≠i := ne_of_mem_erase K
  simp +contextual only [Sl,←mul_prod_erase univ _ (mem_univ i),update_apply,a,if_true,if_false]
  --> ⊢ (fderiv ℝ (fun y => ∑ x_1 ∈ HH, sn x_1 * (u (x_1 i) y * ∏ x_2 ∈ univ.erase i, u (x_1 x_2) (x x_2))) (x i)) v = ∑ x_1 ∈ HH, sn x_1 * ((fderiv ℝ (u (x_1 i)) (x i)) v * ∏ x_2 ∈ univ.erase i, u (x_1 x_2) (x x_2))
  rw [(HasFDerivAt.fun_sum fun (s : Pm) _ => (((h (s i)).differentiable (by simp) (x i)).hasFDerivAt.mul_const _).const_mul (sn s)).fderiv]
  --> ⊢ (∑ i_1 ∈ HH, sn i_1 • (∏ x_1 ∈ univ.erase i, u (i_1 x_1) (x x_1)) • fderiv ℝ (u (i_1 i)) (x i)) v = …
  simp only [ContinuousLinearMap.sum_apply,ContinuousLinearMap.smul_apply,smul_eq_mul]; scs; /-> x✝¹ : Pm;  x✝ : x✝¹ ∈ HH  ⊢ sn x✝¹ * ((∏ x_1 ∈ univ.erase i, u (x✝¹ x_1) (x x_1)) * (fderiv ℝ (u (x✝¹ i)) (x i)) v) = sn x✝¹ * ((fderiv ℝ (u (x✝¹ i)) (x i)) v * ∏ x_1 ∈ univ.erase i, u (x✝¹ x_1) (x x_1)) -/ ring
end
section
def bg (a) := ga (ba a) (bR a)
def orb (i : ℕ) (x : Space) := ∑ a ∈ range nB,CC i a*bg a x
lemma bil {n} {f : ℕ → Space → ℝ} {w : Space → ℝ} {M : ℕ → ℕ → ℝ} (h : ∀ a<n,∀ b<n,HI volume (fun x => w x*(f a x*f b x)) (M a b)) (c d : ℕ → ℝ) : HI volume (fun x => w x*((∑ a ∈ range n,c a*f a x)*∑ a ∈ range n,d a*f a x)) (∑ a ∈ range n,∑ b ∈ range n,c a*d b*M a b) :=
  (hs _ fun a A => hs _ fun b B => (h a (mr A) b (mr B)).m _).c (fun x => by rw [sum_mul_sum]; simp only [mul_sum]; scs; ring) rfl
lemma bil1 {n} {f : ℕ → Space → ℝ} {M : ℕ → ℕ → ℝ} (h : ∀ a<n,∀ b<n,HI volume (fun x => f a x*f b x) (M a b)) (c d : ℕ → ℝ) : HI volume (fun x => (∑ a ∈ range n,c a*f a x)*∑ a ∈ range n,d a*f a x) (∑ a ∈ range n,∑ b ∈ range n,c a*d b*M a b) := by
  simpa only [one_mul] using bil (n:=n) (f:=f) (M:=M) (w:=fun _ => 1) (by simpa using h) c d
lemma bp (F : Facts) {a b} (A : a<nB) (B : b<nB) : 0<ba a+ba b := add_pos (f13 F a A) (f13 F b B)
lemma orth (F : Facts) (i j) (I : i<22) (J : j<22) : HI volume (fun x => orb i x*orb j x) (if i=j then 1 else 0) := by
  let B (c d : ℕ → ℝ) := ∑ a ∈ range 22,∑ b ∈ range 22,c a*d b*GG a b
  have H (c d) : HI _ _ (B c d) := bil1 (n:=22) (M:=GG) (fun i _ j _ => bil1 (f:=bg) (M:=bS) (fun a A b B => g2 (bp F A B) _ _) (bC i) (bC j)) c d
  --> H : ∀ (c d : ℕ → ℝ), HI volume (fun x => (∑ a ∈ range 22, c a * ∑ a_1 ∈ range nB, bC a a_1 * bg a_1 x) * ∑ a ∈ range 22, d a * ∑ a_1 ∈ range nB, bC a a_1 * bg a_1 x) (B c d)
  have S (c d) : B c d=B d c := ((H c d).c (fun _ => mul_comm _ _) rfl).e.symm.trans (H d c).e
  have D (c d : ℕ → ℝ) (r : ℝ) : B (fun a => c a/r) d=B c d/r := by simp only [B,sum_div]; scs; /-> x✝² : x✝³ ∈ range 22;  x✝ : x✝¹ ∈ range 22  ⊢ c x✝³ / r * d x✝¹ * GG x✝³ x✝¹ = c x✝³ * d x✝¹ * GG x✝³ x✝¹ / r -/ ring
  have K (i) : i<22 → ∀ j≤ i,B (OO i) (OO j)=if i=j then 1 else 0 := by
    induction i using Nat.strong_induction_on with | _ i ih =>
    --> ih : ∀ m < i, m < 22 → ∀ j ≤ m, B (OO m) (OO j) = if m = j then 1 else 0
    intro I j J
    --> J✝ : j✝ < 22;  I : i < 22;  J : j ≤ i
    let q l := if l< i then ∑ c ∈ range 22,OO l c*GG i c else 0
    let v b := (if b=i then 1 else 0)-∑ l ∈ range 22,q l*OO l b
    have e : OO i=fun a => v a/√(B v v) := by
      funext a; rw [OO]; /-> a : ℕ  ⊢ (long) -/ simp only [v,q,B,ite_mul,zero_mul,Nat.cast_ite,Nat.cast_one,Nat.cast_zero]
    split_ifs with n
    --> n : i = j  ⊢ B (OO i) (OO j) = 1
    · subst n
      --> J : i ≤ i  ⊢ B (OO i) (OO i) = 1
      have p : 0<B (OO i) (OO i) := f14 F i I
      rw [e,D,S,D,div_div,Real.mul_self_sqrt ((H v v).nn fun _ => mul_self_nonneg _)] at p ⊢
      --> p : 0 < B v v / B v v  ⊢ B v v / B v v = 1
      exact div_self fun z => by simp [z] at p
    --> n : ¬i = j  ⊢ B (OO i) (OO j) = 0
    have l : j< i := by omega
    have a : B v (OO j)=q j-∑ l ∈ range 22,q l*B (OO l) (OO j) := by
      simp only [B,v,sub_mul,sum_sub_distrib]; refine congrArg₂ _ (by simp [q,l,I]) ?_
      --> ⊢ ∑ x ∈ range 22, ∑ x_1 ∈ range 22, (∑ l ∈ range 22, q l * OO l x) * OO j x_1 * GG x x_1 = ∑ x ∈ range 22, q x * ∑ a ∈ range 22, ∑ b ∈ range 22, OO x a * OO j b * GG a b
      simp only [sum_mul,mul_sum]; symm; rw [sum_comm]; sc a A; rw [sum_comm]; scs; /-> a : ℕ;  A : a ∈ range 22;  x✝² : x✝³ ∈ range 22;  x✝ : x✝¹ ∈ range 22  ⊢ q x✝¹ * (OO x✝¹ a * OO j x✝³ * GG a x✝³) = q x✝¹ * OO x✝¹ a * OO j x✝³ * GG a x✝³ -/ ring
    rw [e,D,a,sum_eq_single_of_mem j (mem_range.2 (by omega)),ih j l (by omega) j le_rfl]
    --> ⊢ (q j - q j * if j = j then 1 else 0) / √(B v v) = 0
    · simp
    --> ⊢ ∀ b ∈ range 22, b ≠ j → q b * B (OO b) (OO j) = 0
    intro k K n
    --> k : ℕ;  K : k ∈ range 22;  n : k ≠ j  ⊢ q k * B (OO k) (OO j) = 0
    by_cases c : k< i
    --> c : k < i
    · rcases le_total k j with d|d
      --> d : k ≤ j
      · rw [S,ih j l (by omega) k d,if_neg n.symm,mul_zero]
      --> d : j ≤ k
      · rw [ih k c (by omega) j d,if_neg n,mul_zero]
    --> c : ¬k < i
    · simp [q,c]
  have e (i x) : ∑ a ∈ range 22,OO i a*∑ b ∈ range nB,bC a b*bg b x=orb i x := by simp only [orb,CC,mul_sum,sum_mul,mul_assoc]; /-> ⊢ ∑ x_1 ∈ range 22, ∑ i_1 ∈ range nB, OO i x_1 * (bC x_1 i_1 * bg i_1 x) = ∑ a ∈ range nB, ∑ x_1 ∈ range 22, OO i x_1 * (bC x_1 a * bg a x) -/ exact sum_comm
  refine (H (OO i) (OO j)).c (fun x => by simp only [e]) ?_
  --> ⊢ B (OO i) (OO j) = if i = j then 1 else 0
  rcases le_total j i with l|l
  --> l : j ≤ i
  · exact K i I j l
  --> l : i ≤ j
  · rw [S,K j J i l]; /-> ⊢ (if j = i then 1 else 0) = if i = j then 1 else 0 -/ exact if_congr eq_comm rfl rfl
lemma osm (i) : ContDiff ℝ (⊤:ℕ∞) (orb i) := ContDiff.sum fun _ _ => contDiff_const.mul (gsm _ _)
open ProbabilityTheory in
lemma mom {a : ℝ} (A : 0<a) (r p q : ℝ) : HI volume (fun x : ℝ => (x-p)*(x-q)*Real.exp (-a*(x-r)^2)) ((1/(2*a)+(r-p)*(r-q))*√(Real.pi/a)) := by
  have u : HI volume _ _ := ⟨integrable_exp_neg_mul_sq A,integral_gaussian a⟩
  --> u : HI ℙ (fun x => Real.exp (-a * x ^ 2)) √(Real.pi / a)
  have v := (integrable_mul_exp_neg_mul_sq A).h
  --> v : HI ℙ (fun x => x * Real.exp (-a * x ^ 2)) (∫ (x : ℝ), x * Real.exp (-a * x ^ 2))
  have w : Integrable (fun x : ℝ => x^2*Real.exp (-a*x^2)) := by simpa using integrable_rpow_mul_exp_neg_mul_sq A (s:=2) (by norm_num)
  have d (x : ℝ) := (((hasDerivAt_id' x).fun_pow 2).const_mul (-a)).exp
  --> d : ∀ (x : ℝ), HasDerivAt (fun x => Real.exp (-a * x ^ 2)) (Real.exp (-a * x ^ 2) * (-a * (↑2 * x ^ (2 - 1) * 1))) x
  have b := (v.m (-2*a)).i; have c := (u.sub (w.h.m (2*a))).i
  --> b : Integrable (fun x => -2 * a * (x * Real.exp (-a * x ^ 2))) ℙ
  --> c : Integrable (fun x => Real.exp (-a * x ^ 2) - 2 * a * (x ^ 2 * Real.exp (-a * x ^ 2))) ℙ
  have b := HI.mk b (integral_eq_zero_of_hasDerivAt_of_integrable (fun x => (d x).congr_deriv (by norm_num; ring)) b u.i)
  --> b : HI ℙ (fun x => -2 * a * (x * Real.exp (-a * x ^ 2))) 0
  have c := HI.mk c (integral_eq_zero_of_hasDerivAt_of_integrable (fun x => ((hasDerivAt_id' x).fun_mul (d x)).congr_deriv (by norm_num; ring)) c v.i)
  --> c : HI ℙ (fun x => Real.exp (-a * x ^ 2) - 2 * a * (x ^ 2 * Real.exp (-a * x ^ 2))) 0
  have h := ((u.m (1/(2*a)+(r-p)*(r-q))).sub (b.m ((2*r-p-q)/(2*a)))).sub (c.m (1/(2*a)))
  --> h : HI ℙ (fun x => (1 / (2 * a) + (r - p) * (r - q)) * Real.exp (-a * x ^ 2) - (2 * r - p - q) / (2 * a) * (-2 * a * (x * Real.exp (-a * x ^ 2))) - 1 / (2 * a) * (Real.exp (-a * x ^ 2) - 2 * a * (x ^ 2 * Real.exp (-a * x ^ 2)))) ((1 / (2 * a) + (r - p) * (r - q)) * √(Real.pi / a) - (2 * r - p - q) / (2 * a) * 0 - 1 / (2 * a) * 0)
  exact (HI.mk (h.i.comp_sub_right r) (Eq.trans (by exact integral_sub_right_eq_self (fun x => (1/(2*a)+(r-p)*(r-q))*Real.exp (-a*x^2)-(2*r-p-q)/(2*a)*(-2*a*(x*Real.exp (-a*x^2)))-1/(2*a)*(Real.exp (-a*x^2)-2*a*(x^2*Real.exp (-a*x^2)))) r) h.e)).c (fun x => by field_simp; ring) (by ring)
lemma mo3 {a : ℝ} (A : 0<a) (R) (k : Fin 3) (p q : ℝ) : HI volume (fun x : Space => (x k-p)*(x k-q)*ga a R x) ((1/(2*a)+(R k-p)*(R k-q))*vol a) := by
  have h (j : Fin 3) : HI volume (fun x : ℝ => (if j=k then (x-p)*(x-q) else 1)*Real.exp (-a*(x-R j)^2)) ((if j=k then 1/(2*a)+(R j-p)*(R j-q) else 1)*√(Real.pi/a)) := by
    split_ifs; /-> h✝ : j = k  ⊢ HI volume (fun x => (x - p) * (x - q) * Real.exp (-a * (x - R ↑j) ^ 2)) ((1 / (2 * a) + (R ↑j - p) * (R ↑j - q)) * √(Real.pi / a)) -/ exact mom A ..
    --> h✝ : ¬j = k  ⊢ HI volume (fun x => 1 * Real.exp (-a * (x - R ↑j) ^ 2)) (1 * √(Real.pi / a))
    exact HI.m ⟨(integrable_exp_neg_mul_sq A).comp_sub_right _,(integral_sub_right_eq_self (fun x => Real.exp (-a*x^2)) _).trans (integral_gaussian a)⟩ 1
  have P {f : Fin 3 → ℝ → ℝ} {c : Fin 3 → ℝ} (h : ∀ j,HI volume (f j) (c j)) : HI volume (fun x : Space => ∏ j,f j (x j)) (∏ j,c j) := by
    have m : MeasurePreserving (MeasurableEquiv.toLp 2 (Fin 3 → ℝ)).symm := PiLp.volume_preserving_ofLp (Fin 3)
    exact ⟨m.integrable_comp_of_integrable (Integrable.fintype_prod fun j => (h j).i),(m.integral_comp' (fun x => ∏ j,f j (x j))).trans ((integral_fintype_prod_volume_eq_prod f).trans (prod_congr rfl fun j _ => (h j).e))⟩
  refine (P h).c (fun x => ?_) ?_ <;> rw [prod_mul_distrib] <;> refine congrArg₂ _ (by simp) ?_
  --> x : Space  ⊢ ∏ x_1, Real.exp (-a * (x.ofLp x_1 - R ↑x_1) ^ 2) = ga a R x
  · simp [Fin.prod_univ_three,ga,ds3,show ∀ x,co x 0=x 0 from fun _ => rfl,show ∀ x,co x 1=x 1 from fun _ => rfl,show ∀ x,co x 2=x 2 from fun _ => rfl,mul_add,Real.exp_add]
  --> ⊢ ∏ x, √(Real.pi / a) = vol a
  · rw [prod_const]; /-> ⊢ √(Real.pi / a) ^ #univ = vol a -/ rfl
lemma psum (M : ℕ → ℕ → ℝ) : ∑ i ∈ range 22,∑ a ∈ range nB,∑ b ∈ range nB,CC i a*CC i b*M a b=∑ a ∈ range nB,∑ b ∈ range nB,PP a b*M a b := by
  simp only [PP,sum_mul]; rw [sum_comm]; sc a A; /-> a : ℕ;  A : a ∈ range nB  ⊢ ∑ x ∈ range 22, ∑ b ∈ range nB, CC x a * CC x b * M a b = ∑ b ∈ range nB, ∑ i ∈ range 22, CC i a * CC i b * M a b -/ exact sum_comm
lemma inn {I : Type} (s : Finset I) (c : ℕ → ℕ → ℝ) (M : I → ℕ → ℕ → ℝ) : ∑ i ∈ s,∑ a ∈ range nB,∑ b ∈ range nB,c a b*M i a b=∑ a ∈ range nB,∑ b ∈ range nB,c a b*∑ i ∈ s,M i a b := by
  simp only [mul_sum]; rw [sum_comm]; sc a A; /-> a : ℕ;  A : a ∈ range nB  ⊢ ∑ x ∈ s, ∑ b ∈ range nB, c a b * M x a b = ∑ x ∈ range nB, ∑ i ∈ s, c a x * M i a x -/ exact sum_comm
lemma bgm (F : Facts) {a b} (A : a<nB) (B : b<nB) (x) : bg a x*bg b x=ee (ba a) (ba b) (bd a b)*ga (ba a+ba b) (bM a b) x := gm (bp F A B) ..
lemma okin (F : Facts) : ∑ i ∈ range 22,∑ k,∫ x,fderiv ℝ (orb i) x (ek k)*fderiv ℝ (orb i) x (ek k)=∑ a ∈ range nB,∑ b ∈ range nB,PP a b*bT a b := by
  rw [←psum]; sc i I
  --> i : ℕ;  I : i ∈ range 22  ⊢ … = ∑ a ∈ range nB, ∑ b ∈ range nB, CC i a * CC i b * bT a b
  let g (k : Fin 3) a (x : Space) := -2*ba a*(x k-bR a k)*bg a x
  have d (i k x) : fderiv ℝ (orb i) x (ek k)=∑ a ∈ range nB,CC i a*g k a x := by
    unfold orb; simp only [g,bg,ga,←nxp]
    --> ⊢ (fderiv ℝ (fun x => ∑ x_1 ∈ range nB, CC i x_1 * Real.exp (-ba x_1 * ‖x - pt (bR x_1)‖ ^ 2)) x) (ek k) = ∑ x_1 ∈ range nB, CC i x_1 * (-2 * ba x_1 * (x.ofLp k - bR x_1 ↑k) * Real.exp (-ba x_1 * ‖x - pt (bR x_1)‖ ^ 2))
    erw [(HasFDerivAt.fun_sum fun a _ => ((((hasFDerivAt_id x).sub_const (pt (bR a))).norm_sq.const_mul (-ba a)).exp.const_mul (CC i a))).fderiv]
    --> ⊢ (∑ i_1 ∈ range nB, CC i i_1 • Real.exp (-ba i_1 * ‖id x - pt (bR i_1)‖ ^ 2) • -ba i_1 • 2 • (innerSL ℝ) (id x - pt (bR i_1)) ∘SL ContinuousLinearMap.id ℝ Space) (ek k) = …
    rw [ContinuousLinearMap.sum_apply]; sc a A
    --> a : ℕ;  A : a ∈ range nB
    --> ⊢ (CC i a • Real.exp (-ba a * ‖id x - pt (bR a)‖ ^ 2) • -ba a • 2 • (innerSL ℝ) (id x - pt (bR a)) ∘SL ContinuousLinearMap.id ℝ Space) (ek k) = CC i a * (-2 * ba a * (x.ofLp k - bR a ↑k) * Real.exp (-ba a * ‖x - pt (bR a)‖ ^ 2))
    have : pt (bR a) k=bR a k := by fin_cases k <;> rfl
    simp [EuclideanSpace.inner_single_right,this,-mul_eq_mul_left_iff]; /-> ⊢ CC i a * (Real.exp (-(ba a * ‖x - pt (bR a)‖ ^ 2)) * (ba a * (2 * (x.ofLp k - bR a ↑k)))) = CC i a * (2 * ba a * (x.ofLp k - bR a ↑k) * Real.exp (-(ba a * ‖x - pt (bR a)‖ ^ 2))) -/ ring
  have h (k : Fin 3) := (bil1 (f:=g k) (fun a A b B => ((mo3 (bp F A B) (bM a b) k (bR a k) (bR b k)).m (4*ba a*ba b*ee (ba a) (ba b) (bd a b))).c (fun x => by
    --> k : Fin 3;  a : ℕ;  A : a < nB;  b : ℕ;  B : b < nB;  x : Space
    --> ⊢ 4 * ba a * ba b * ee (ba a) (ba b) (bd a b) * ((x.ofLp k - bR a ↑k) * (x.ofLp k - bR b ↑k) * ga (ba a + ba b) (bM a b) x) = g k a x * g k b x
    simp only [g]; linear_combination -4*ba a*ba b*(x k-bR a k)*(x k-bR b k)*bgm F A B x) rfl) (CC i) (CC i)).e
  --> h : ∀ (k : Fin 3), ∫ (x : Space), (∑ a ∈ range nB, CC i a * g k a x) * ∑ a ∈ range nB, CC i a * g k a x = ∑ a ∈ range nB, ∑ b ∈ range nB, CC i a * CC i b * (4 * ba a * ba b * ee (ba a) (ba b) (bd a b) * ((1 / (2 * (ba a + ba b)) + (bM a b ↑k - bR a ↑k) * (bM a b ↑k - bR b ↑k)) * vol (ba a + ba b)))
  simp only [d,h]; rw [inn]; sc a A; sc b B; congr 1
  --> a : ℕ;  A : a ∈ range nB;  b : ℕ;  B : b ∈ range nB
  --> ⊢ ∑ i, 4 * ba a * ba b * ee (ba a) (ba b) (bd a b) * ((1 / (2 * (ba a + ba b)) + (bM a b ↑i - bR a ↑i) * (bM a b ↑i - bR b ↑i)) * vol (ba a + ba b)) = bT a b
  have := bp F (mr A) (mr B)
  --> this : 0 < ba a + ba b
  simp only [bT,bS,ov]; generalize ee _ _ _=e
  --> e : ℝ
  --> ⊢ ∑ i, 4 * ba a * ba b * e * … = ba a * ba b / (ba a + ba b) * (6 - 4 * (ba a * ba b / (ba a + ba b)) * bd a b) * (vol (ba a + ba b) * e)
  simp only [Fin.sum_univ_three,bd,sum_range_succ,sum_range_zero,bM,mi,Fin.val_zero,Fin.val_one,Fin.val_two]; field_simp; ring
lemma onuc (F : Facts) : ∑ i ∈ range 22,∑ n ∈ range 13,nZ n*∫ x,KK 1 ‖x-pt (nR n)‖*(orb i x*orb i x)=968*kz 1+∑ a ∈ range nB,∑ b ∈ range nB,PP a b*bV a b := by
  let M n a b := ∑ j ∈ range (kn 1),nZ n*kw 1 j*(ee (ba a) (ba b) (bd a b)*ov (ba a+ba b) (ks 1 j) (ds (bM a b) (nR n)))
  trans ∑ i ∈ range 22,∑ n ∈ range 13,(nZ n*kz 1+∑ a ∈ range nB,∑ b ∈ range nB,CC i a*CC i b*M n a b)
  --> ⊢ … = ∑ i ∈ range 22, ∑ n ∈ range 13, (nZ n * kz 1 + ∑ a ∈ range nB, ∑ b ∈ range nB, CC i a * CC i b * M n a b)
  · sc i I; sc n N
    --> i : ℕ;  I : i ∈ range 22;  n : ℕ;  N : n ∈ range 13  ⊢ … = nZ n * kz 1 + …
    have h := bil (n:=nB) (f:=bg) (M:=M n) (w:=fun x => nZ n*∑ j ∈ range (kn 1),kw 1 j*ga (ks 1 j) (nR n) x) (fun a A b B =>
      (hs (range (kn 1)) fun j J => ((g2 (add_pos (bp F A B) (f0 F 1 (by omega) j (mr J)).2) (bM a b) (nR n)).m (ee (ba a) (ba b) (bd a b))).m (nZ n*kw 1 j)).c (fun x => by simp only [bgm F A B,mul_sum,sum_mul]; scs; ring) rfl) (CC i) (CC i)
    --> h : HI volume (fun x => (nZ n * ∑ j ∈ range (kn 1), kw 1 j * ga (ks 1 j) (nR n) x) * ((∑ a ∈ range nB, CC i a * bg a x) * ∑ a ∈ range nB, CC i a * bg a x)) (∑ a ∈ range nB, ∑ b ∈ range nB, CC i a * CC i b * M n a b)
    rw [←integral_const_mul]
    --> ⊢ ∫ (a : Space), nZ n * (KK 1 ‖a - pt (nR n)‖ * (orb i a * orb i a)) = …
    exact ((((orth F i i (mr I) (mr I)).m (nZ n*kz 1)).add h).c (fun x => by rw [kx,orb]; ring) (by simp)).e
  --> ⊢ ∑ i ∈ range 22, ∑ n ∈ range 13, (nZ n * kz 1 + ∑ a ∈ range nB, ∑ b ∈ range nB, CC i a * CC i b * M n a b) = …
  · simp only [sum_add_distrib,inn,psum]; refine congrArg₂ _ ?_ rfl
    --> ⊢ ∑ x ∈ range 22, ∑ x ∈ range 13, nZ x * kz 1 = 968 * kz 1
    simp only [←sum_mul,zs]; /-> ⊢ (∑ i ∈ range 22, 44) * kz 1 = 968 * kz 1 -/ norm_num
def we (p : Space×Space) := KK 3 ‖p.1-p.2‖-kz 3
lemma web (F : Facts) : BC we := ((kbc F 3).cp (fun p : Space×Space => ‖p.1-p.2‖)).sub (bc _)
lemma g4 {p q s : ℝ} (P : 0<p) (Q : 0<q) (S : 0<s) (A B) : HI volume (fun z : Space×Space => Real.exp (-s*‖z.1-z.2‖^2)*(ga p A z.1*ga q B z.2)) (vol p*vol q*e1 (1+s*(1/p+1/q)) (s*-ds A B)) := by
  have b : BC (fun z : Space×Space => Real.exp (-s*‖z.1-z.2‖^2)) := ⟨by fun_prop,1,fun x => by simp; /-> x : Space × Space  ⊢ 0 ≤ s * ‖x.1 - x.2‖ ^ 2 -/ positivity⟩
  have I := b.im ((g1 P A).i.mul_prod (g1 Q B).i)
  --> I : Integrable (fun x => Real.exp (-s * ‖x.1 - x.2‖ ^ 2) * (ga p A x.1 * ga q B x.2)) (volume.prod volume)
  refine ⟨I,(integral_prod_symm _ I).trans (((g2 (a:=p*s/(p+s)) (b:=q) (by positivity) A B).m (vol (p+s))).c (fun y => ?_) ?_).e⟩
  --> y : Space
  --> ⊢ vol (p + s) * (ga (p * s / (p + s)) A y * ga q B y) = ∫ (x : Space), Real.exp (-s * ‖(x, y).1 - (x, y).2‖ ^ 2) * (ga p A (x, y).1 * ga q B (x, y).2)
  · refine (((g2x (add_pos P S) A y).m (ga q B y)).c (fun x => ?_) (by ring)).e.symm
    --> x : Space  ⊢ ga q B y * (ga p A x * ga s (co y) x) = …
    simp only [ga,←nxp,ptco]; /-> ⊢ Real.exp (-q * ‖y - pt B‖ ^ 2) * (Real.exp (-p * ‖x - pt A‖ ^ 2) * Real.exp (-s * ‖x - y‖ ^ 2)) = Real.exp (-s * ‖x - y‖ ^ 2) * (Real.exp (-p * ‖x - pt A‖ ^ 2) * Real.exp (-q * ‖y - pt B‖ ^ 2)) -/ ring
  --> ⊢ vol (p + s) * ov (p * s / (p + s)) q (ds A B) = vol p * vol q * e1 (1 + s * (1 / p + 1 / q)) (s * -ds A B)
  · have u : 0<1+s*(1/p+1/q) := by positivity
    have a : vol (p+s)*vol (p*s/(p+s)+q)=vol p*vol q/√(1+s*(1/p+1/q))^3 := by
      simp only [vol,←mul_pow,←div_pow]; rw [←Real.sqrt_mul (by positivity),←Real.sqrt_mul (by positivity),←Real.sqrt_div (by positivity)]; congr 2; field_simp; /-> ⊢ p * q + s * (q + p) = p * s + (p + s) * q -/ ring
    have c : ee (p*s/(p+s)) q (ds A B)=Real.exp (s*-ds A B/(1+s*(1/p+1/q))) := by unfold ee; congr 1; field_simp; /-> ⊢ -(ds A B * (p * q + s * (q + p))) = -((p * s + (p + s) * q) * ds A B) -/ ring
    rw [ov,←mul_assoc,a,c,pow_succ,Real.sq_sqrt u.le,e1,div_mul_eq_mul_div,mul_div_assoc]
def S4 (f : ℕ → ℕ → ℕ → ℕ → ℝ) := ∑ a ∈ range nB,∑ b ∈ range nB,∑ c ∈ range nB,∑ d ∈ range nB,f a b c d
lemma ow4 (F : Facts) (i j k l) : W4 we (orb i) (orb j) (orb k) (orb l)=S4 fun a b c d => CC i a*CC j b*CC k c*CC l d*eri a b c d := by
  have h {a b c d} (A : a<nB) (B : b<nB) (C : c<nB) (D : d<nB) : HI volume (fun p => we p*((bg a p.1*bg b p.1)*(bg c p.2*bg d p.2))) (eri a b c d) := by
    refine (hs (range (kn 3)) fun j J => (g4 (bp F A B) (bp F C D) (f0 F 3 (by omega) j (mr J)).2 (bM a b) (bM c d)).m (kw 3 j*ee (ba a) (ba b) (bd a b)*ee (ba c) (ba d) (bd c d))).c (fun x => ?_) ?_
    --> x : Space × Space
    --> ⊢ ∑ i ∈ range (kn 3), kw 3 i * ee (ba a) (ba b) (bd a b) * ee (ba c) (ba d) (bd c d) * (Real.exp (-ks 3 i * ‖x.1 - x.2‖ ^ 2) * (ga (ba a + ba b) (bM a b) x.1 * ga (ba c + ba d) (bM c d) x.2)) = we x * (bg a x.1 * bg b x.1 * (bg c x.2 * bg d x.2))
    · rw [bgm F A B,bgm F C D,we,KK,add_sub_cancel_left,sum_mul]; scs; /-> x✝ : x✝¹ ∈ range (kn 3)  ⊢ kw 3 x✝¹ * ee (ba a) (ba b) (bd a b) * ee (ba c) (ba d) (bd c d) * (Real.exp (-ks 3 x✝¹ * ‖x.1 - x.2‖ ^ 2) * …) = kw 3 x✝¹ * Real.exp (-ks 3 x✝¹ * ‖x.1 - x.2‖ ^ 2) * (ee (ba a) (ba b) (bd a b) * ga (ba a + ba b) (bM a b) x.1 * (ee (ba c) (ba d) (bd c d) * ga (ba c + ba d) (bM c d) x.2)) -/ ring
    --> ⊢ ∑ i ∈ range (kn 3), kw 3 i * ee (ba a) (ba b) (bd a b) * ee (ba c) (ba d) (bd c d) * (vol (ba a + ba b) * vol (ba c + ba d) * e1 (1 + ks 3 i * (1 / (ba a + ba b) + 1 / (ba c + ba d))) (ks 3 i * -ds (bM a b) (bM c d))) = eri a b c d
    · rw [eri,e2,mul_sum]; scs; simp only [bS,ov,bI,ds]; /-> x✝ : x✝¹ ∈ range (kn 3)  ⊢ kw 3 x✝¹ * ee (ba a) (ba b) (bd a b) * ee (ba c) (ba d) (bd c d) * (… * e1 (1 + ks 3 x✝¹ * …) (ks 3 x✝¹ * -∑ k ∈ range 3, (bM a b k - bM c d k) ^ 2)) = vol (ba a + ba b) * ee (ba a) (ba b) (bd a b) * (vol (ba c + ba d) * ee (ba c) (ba d) (bd c d)) * (kw 3 x✝¹ * e1 (1 + ks 3 x✝¹ * (1 / (ba a + ba b) + 1 / (ba c + ba d))) (ks 3 x✝¹ * -∑ k ∈ range 3, (bM a b k - bM c d k) ^ 2)) -/ ring
  refine ((hs _ fun a A => hs _ fun b B => hs _ fun c C => hs _ fun d D => (h (mr A) (mr B) (mr C) (mr D)).m (CC i a*CC j b*CC k c*CC l d)).c (fun x => ?_) rfl).e
  --> x : Space × Space
  --> ⊢ ∑ i_1 ∈ range nB, ∑ i_2 ∈ range nB, ∑ i_3 ∈ range nB, ∑ i_4 ∈ range nB, CC i i_1 * CC j i_2 * CC k i_3 * CC l i_4 * (we x * (bg i_1 x.1 * bg i_2 x.1 * (bg i_3 x.2 * bg i_4 x.2))) = we x * (orb i x.1 * orb j x.1 * (orb k x.2 * orb l x.2))
  rw [mul_assoc (orb i _)]; unfold orb; simp only [sum_mul]; simp only [mul_sum]; scs; /-> x✝⁶ : x✝⁷ ∈ range nB;  x✝⁴ : x✝⁵ ∈ range nB;  x✝² : x✝³ ∈ range nB;  x✝ : x✝¹ ∈ range nB  ⊢ CC i x✝⁷ * CC j x✝⁵ * CC k x✝³ * CC l x✝¹ * (we x * (bg x✝⁷ x.1 * bg x✝⁵ x.1 * (bg x✝³ x.2 * bg x✝¹ x.2))) = we x * (CC i x✝⁷ * bg x✝⁷ x.1 * (CC j x✝⁵ * bg x✝⁵ x.1 * (CC k x✝³ * bg x✝³ x.2 * (CC l x✝¹ * bg x✝¹ x.2)))) -/ ring
lemma half (n) (f : ℕ → ℕ → ℝ) (h : ∀ a b,f a b=f b a) : ∑ a ∈ range n,∑ b ∈ range n,f a b=∑ a ∈ range n,∑ b ∈ range (a+1),wt a b*f a b := by
  induction n with
  | zero => simp
  | succ n ih =>
    conv_rhs => rw [sum_range_succ,←ih]
    have : ∑ b ∈ range n,wt n b*f n b=2*∑ b ∈ range n,f n b := by rw [mul_sum]; sc b B; simp [wt,(mr B).ne']
    simp only [sum_range_succ,sum_add_distrib,this]; rw [sum_congr rfl fun a _ => h a n]; simp [wt]; ring
lemma oee (F : Facts) : ∑ i ∈ range 22,∑ j ∈ range 22,(2*W4 we (orb i) (orb i) (orb j) (orb j)-W4 we (orb i) (orb j) (orb j) (orb i))=E2 := by
  let f a b c d := (2*PP a b*PP c d-(PP a c*PP b d+PP a d*PP b c)/2)*eri a b c d
  trans S4 f
  --> ⊢ ∑ i ∈ range 22, ∑ j ∈ range 22, (2 * W4 we (orb i) (orb i) (orb j) (orb j) - W4 we (orb i) (orb j) (orb j) (orb i)) = S4 f
  · have e (i j) : W4 we (orb i) (orb j) (orb j) (orb i)=(W4 we (orb i) (orb j) (orb i) (orb j)+W4 we (orb i) (orb j) (orb j) (orb i))/2 := by simp only [W4,mul_comm]; /-> ⊢ ∫ (p : Space × Space), we p * (orb i p.1 * orb j p.1 * (orb i p.2 * orb j p.2)) = ((∫ (p : Space × Space), we p * (orb i p.1 * orb j p.1 * (orb i p.2 * orb j p.2))) + ∫ (p : Space × Space), we p * (orb i p.1 * orb j p.1 * (orb i p.2 * orb j p.2))) / 2 -/ ring
    conv_lhs => enter [2,i,2,j]; rw [e]
    --> ⊢ ∑ i ∈ range 22, ∑ j ∈ range 22, (… - (W4 we (orb i) (orb j) (orb i) (orb j) + …) / 2) = S4 f
    simp only [ow4 F,S4,mul_sum,←sum_add_distrib,sum_div,←sum_sub_distrib]
    --> ⊢ ∑ x ∈ range 22, ∑ x_1 ∈ range 22, ∑ x_2 ∈ range nB, ∑ x_3 ∈ range nB, ∑ x_4 ∈ range nB, ∑ x_5 ∈ range nB, (2 * (CC x x_2 * CC x x_3 * CC x_1 x_4 * CC x_1 x_5 * eri x_2 x_3 x_4 x_5) - (CC x x_2 * CC x_1 x_3 * CC x x_4 * CC x_1 x_5 * eri x_2 x_3 x_4 x_5 + CC x x_2 * CC x_1 x_3 * CC x_1 x_4 * CC x x_5 * eri x_2 x_3 x_4 x_5) / 2) = ∑ a ∈ range nB, ∑ b ∈ range nB, ∑ c ∈ range nB, ∑ d ∈ range nB, f a b c d
    have c (g : ℕ → ℕ → ℝ) := sum_comm (s:=range 22) (t:=range nB) (f:=g)
    --> c : ∀ (g : ℕ → ℕ → ℝ), ∑ x ∈ range 22, ∑ y ∈ range nB, g x y = ∑ y ∈ range nB, ∑ x ∈ range 22, g x y
    simp only [c]; sc a A; sc b B; sc c C; sc d D
    --> a : ℕ;  A : a ∈ range nB;  b : ℕ;  B : b ∈ range nB;  c : ℕ;  C : c ∈ range nB;  d : ℕ
    --> D : d ∈ range nB
    --> ⊢ ∑ x ∈ range 22, ∑ x_1 ∈ range 22, (2 * (CC x a * CC x b * CC x_1 c * CC x_1 d * eri a b c d) - (CC x a * CC x_1 b * CC x c * CC x_1 d * eri a b c d + CC x a * CC x_1 b * CC x_1 c * CC x d * eri a b c d) / 2) = f a b c d
    simp only [f,PP,mul_assoc (2:ℝ),sum_mul_sum]; simp only [mul_sum,←sum_add_distrib,sum_div,←sum_sub_distrib,sum_mul]; scs; /-> x✝² : x✝³ ∈ range 22;  x✝ : x✝¹ ∈ range 22  ⊢ 2 * (CC x✝³ a * CC x✝³ b * CC x✝¹ c * CC x✝¹ d * eri a b c d) - (CC x✝³ a * CC x✝¹ b * CC x✝³ c * CC x✝¹ d * eri a b c d + CC x✝³ a * CC x✝¹ b * CC x✝¹ c * CC x✝³ d * eri a b c d) / 2 = (2 * (CC x✝³ a * CC x✝³ b * (CC x✝¹ c * CC x✝¹ d)) - (CC x✝³ a * CC x✝³ c * (CC x✝¹ b * CC x✝¹ d) + CC x✝³ a * CC x✝³ d * (CC x✝¹ b * CC x✝¹ c)) / 2) * eri a b c d -/ ring
  --> ⊢ S4 f = E2
  have p (a b) : PP a b=PP b a := by simp only [PP,mul_comm]
  have s (a b) : bS a b=bS b a := by simp only [bS,ov,ee]; /-> ⊢ vol (ba a + ba b) * Real.exp (-(ba a * ba b / (ba a + ba b)) * bd a b) = vol (ba b + ba a) * Real.exp (-(ba b * ba a / (ba b + ba a)) * bd b a) -/ rw [show bd a b=bd b a from dsc _ _,add_comm (ba a),mul_comm (ba a)]
  have u (a b c d) : f a b c d=f b a c d := by simp only [f,eri,bI,bM,mi,p,s,add_comm,mul_comm]
  have v (a b c d) : f a b c d=f c d a b := by simp only [f,eri,p,sub_sq_comm,add_comm,mul_comm,mul_left_comm,mul_assoc]
  change _=∑ a ∈ range nB,∑ c ∈ range (a+1),wt a c*∑ b ∈ range (a+1),wt a b*∑ d ∈ range (c+1),wt c d*f a b c d
  --> ⊢ S4 f = ∑ a ∈ range nB, ∑ c ∈ range (a + 1), wt a c * ∑ b ∈ range (a + 1), wt a b * ∑ d ∈ range (c + 1), wt c d * f a b c d
  clear_value f
  rw [←half nB (fun a c => ∑ b ∈ range (a+1),wt a b*∑ d ∈ range (c+1),wt c d*f a b c d) (fun a c => by simp only [mul_sum]; rw [sum_comm]; scs; rw [v]; ring),S4,half _ _ (fun a b => by scs; /-> a b x✝³ : ℕ;  x✝² : x✝³ ∈ range nB;  x✝¹ : ℕ;  x✝ : x✝¹ ∈ range nB  ⊢ f a b x✝³ x✝¹ = f b a x✝³ x✝¹ -/ apply u)]
  --> ⊢ ∑ a ∈ range nB, ∑ b ∈ range (a + 1), wt a b * ∑ c ∈ range nB, ∑ d ∈ range nB, f a b c d = ∑ a ∈ range nB, ∑ b ∈ range nB, ∑ b_1 ∈ range (a + 1), wt a b_1 * ∑ d ∈ range (b + 1), wt b d * f a b_1 b d
  sc a A; rw [sum_comm]; sc b B; /-> a : ℕ;  A : a ∈ range nB;  b : ℕ;  B : b ∈ range (a + 1)  ⊢ … = ∑ x ∈ range nB, wt a b * ∑ d ∈ range (x + 1), wt x d * f a b x d -/ rw [half _ _ (fun c d => by rw [v,u,v]),mul_sum]
lemma odi (F : Facts) (i j k) : Integrable (fun x => fderiv ℝ (orb i) x (ek k)*fderiv ℝ (orb j) x (ek k)) := …  -- left out, as it's much like another proof
end
section
lemma vari (F : Facts) {f} (h : Ts f) (P : Pauli 22 f) : Sy.groundEnergy*(∫ x,f x^2)≤Sy.energy f ∧ (0<∫ x,f x^2 → ∃ g,Sy.IsState g) := by
  rcases (show 0≤∫ x,f x^2 by positivity).eq_or_lt with z|p
  --> z : 0 = ∫ (x : Fin 44 → Space), f x ^ 2
  · have e := (h.b.sq.1.ae_eq_iff_eq volume continuous_const).1 ((integral_eq_zero_iff_of_nonneg (fun x => sq_nonneg (f x)) h.s).1 z.symm)
    --> e : (fun x => f x ^ 2) = fun x => Real.zero✝
    have : f=fun _ => 0 := funext fun x => sq_eq_zero_iff.1 (congrFun e x)
    --> this : f = fun x => 0
    simp [this,Particles.energy,kinetic]
  --> p : 0 < ∫ (x : Fin 44 → Space), f x ^ 2
  obtain ⟨c,C⟩ : ∃ c : ℝ,c^2=(∫ x,f x^2)⁻¹ := ⟨_,Real.sq_sqrt (by positivity)⟩
  have S : Sy.IsState (fun x => c*f x) := ⟨contDiff_const.mul h.1,h.2.mul_left,fun i j n s x => by simp only [P i j n s,mul_neg],by simp only [mul_pow,integral_const_mul,C,inv_mul_cancel₀ p.ne']⟩
  refine ⟨?_,fun _ => ⟨_,S⟩⟩
  --> ⊢ Sy.groundEnergy * ∫ (x : Fin 44 → Space), f x ^ 2 ≤ Sy.energy f
  rw [←le_div_iff₀ p,div_eq_inv_mul,←C]
  --> ⊢ Sy.groundEnergy ≤ c ^ 2 * Sy.energy f
  refine csInf_le ⟨LB,by rintro _ ⟨g,G,rfl⟩; exact lower F G⟩ ⟨_,S,?_⟩
  --> ⊢ (Sy.energy fun x => c * f x) = c ^ 2 * Sy.energy f
  unfold Particles.energy; rw [←integral_const_mul]; congr 1; funext x
  --> x : Fin 44 → Space
  --> ⊢ kinetic Sy.mass (fun x => c * f x) x + Sy.potential x * (fun x => c * f x) x ^ 2 = c ^ 2 * (kinetic Sy.mass f x + Sy.potential x * f x ^ 2)
  simp only [kinetic,fderiv_const_mul (h.df x),ContinuousLinearMap.smul_apply,smul_eq_mul,mul_pow,mul_div_assoc,←mul_sum]; /-> ⊢ c ^ 2 * ∑ i, ∑ i_1, (fderiv ℝ f x) (Pi.single i (EuclideanSpace.single i_1 1)) ^ 2 / (2 * Sy.mass i) + Sy.potential x * (c ^ 2 * f x ^ 2) = c ^ 2 * (∑ i, ∑ k, (fderiv ℝ f x) (Pi.single i (EuclideanSpace.single k 1)) ^ 2 / (2 * Sy.mass i) + Sy.potential x * f x ^ 2) -/ ring
lemma bump : ∃ b : Cf → ℝ,Ts b ∧ b 0=1 ∧ ∀ x (s : Equiv.Perm (Fin 44)),b (x ∘ s)=b x := by
  let c : ContDiffBump (0:Space) := ⟨1,2,one_pos,one_lt_two⟩
  refine ⟨fun x => ∏ i,c (x i),⟨contDiff_prod fun i _ => c.contDiff.comp (contDiff_apply ℝ Space i),.intro (isCompact_univ_pi fun _ => c.hasCompactSupport) fun x n => ?_⟩,prod_eq_one fun _ _ => c.one_of_mem_closedBall (by simp [c]),fun x s => Equiv.prod_comp s (fun i => c (x i))⟩
  --> x : Cf;  n : x ∉ Set.univ.pi fun x => tsupport ↑c  ⊢ ∏ i, ↑c (x i) = 0
  simp only [Set.mem_univ_pi,not_forall] at n; obtain ⟨i,n⟩ := n
  --> i : Fin 44;  n : x i ∉ tsupport ↑c
  exact prod_eq_zero (mem_univ i) (image_eq_zero_of_notMem_tsupport n)
lemma cut (F : Facts) {f : Cf → ℝ} (h : ContDiff ℝ (⊤:ℕ∞) f) (P : Pauli 22 f) (I : Integrable (fun x => f x^2)) (J : ∀ i k,Integrable (fun x => fderiv ℝ f x (Pi.single i (ek k))^2)) (N : 0<∫ x,f x^2) :
    (∃ g,Sy.IsState g) ∧ (Sy.groundEnergy-EN)*(∫ x,f x^2)≤0.500176*(∑ i,∑ k,∫ x,fderiv ℝ f x (Pi.single i (ek k))^2)+En (KK 3) (KK 1) f := by
  obtain ⟨b,B,b0,bs⟩ := bump
  --> b : Cf → ℝ;  B : Ts b;  b0 : b 0 = 1
  --> bs : ∀ (x : Fin 44 → Space) (s : Equiv.Perm (Fin 44)), b (x ∘ ⇑s) = b x
  let l := nhdsWithin (0:ℝ) {0}ᶜ
  have ne : ∀ᶠ t in l,t≠0 := self_mem_nhdsWithin
  have t0 : Filter.Tendsto (fun t : ℝ => t) l (nhds 0) := nhdsWithin_le_nhds
  let g (t : ℝ) (x : Cf) := b (t • x)*f x
  have T (t) (n : t≠0) : Ts (g t) := ⟨(B.1.comp (by fun_prop)).mul h,(B.2.comp_smul n).mul_right⟩
  have Q (t) : Pauli 22 (g t) := fun i j n s x => by
    --> t : ℝ;  i j : Fin 44;  n : i ≠ j;  s : ↑i < 22 ↔ ↑j < 22;  x : Fin 44 → Space
    --> ⊢ g t (x ∘ ⇑(Equiv.swap i j)) = -g t x
    change b ((t • x) ∘ Equiv.swap i j)*_=_; /-> ⊢ b ((t • x) ∘ ⇑(Equiv.swap i j)) * f (x ∘ ⇑(Equiv.swap i j)) = -g t x -/ rw [bs,P i j n s,mul_neg]
  have L {w u : Cf → ℝ} (W : BC w) (U : Integrable u) : Filter.Tendsto (fun t : ℝ => ∫ x,w (t • x)*u x) l (nhds (w 0*∫ x,u x)) := by
    obtain ⟨C,c⟩ := W.2
    --> C : ℝ;  c : ∀ (x : Cf), ‖w x‖ ≤ C
    have k : Continuous (fun t : ℝ => ∫ x,w (t • x)*u x) := continuous_of_dominated (fun t => ((W.cp (fun x : Cf => t • x)).im U).1) (fun t => .of_forall fun x => norm_mul_le_of_le (c _) le_rfl) (U.norm.const_mul C) (.of_forall fun x => by have := W.1; /-> x : Cf;  this : Continuous w  ⊢ Continuous fun x_1 => w (x_1 • x) * u x -/ fun_prop)
    exact (k.tendsto' 0 _ (by simp [integral_const_mul])).mono_left nhdsWithin_le_nhds
  have V {w : Cf → ℝ} (W : BC w) : Filter.Tendsto (fun t => ∫ x,w x*g t x^2) l (nhds (∫ x,w x*f x^2)) := by
    simpa only [b0,one_pow,one_mul,g,mul_pow,mul_left_comm] using L B.b.sq (W.im I)
  have M := V (bc 1); simp only [one_mul] at M
  --> M : Filter.Tendsto (fun t => ∫ (x : Cf), g t x ^ 2) l (nhds (∫ (x : Cf), f x ^ 2))
  have D (v) (J : Integrable (fun x => fderiv ℝ f x v^2)) : Filter.Tendsto (fun t => ∫ x,fderiv ℝ (g t) x v^2) l (nhds (∫ x,fderiv ℝ f x v^2)) := by
    have K : Integrable (fun x => f x*fderiv ℝ f x v) := ((memLp_two_iff_integrable_sq h.continuous.aestronglyMeasurable).2 I).integrable_mul ((memLp_two_iff_integrable_sq ((h.continuous_fderiv (by simp)).clm_apply continuous_const).aestronglyMeasurable).2 J)
    have p := B.b.sq; have q := B.b.mul (B.d v).b; have r := (B.d v).b.sq
    --> p : BC fun x => b x ^ 2;  q : BC fun x => b x * (fderiv ℝ b x) v
    --> r : BC fun x => (fderiv ℝ b x) v ^ 2
    have z := ((L p J).add ((t0.const_mul 2).mul (L q K))).add ((t0.mul t0).mul (L r I))
    simp only [b0,one_pow,one_mul,mul_zero,zero_mul,add_zero] at z
    --> z : Filter.Tendsto (fun x => ((∫ (x_1 : Cf), b (x • x_1) ^ 2 * (fderiv ℝ f x_1) v ^ 2) + 2 * x * ∫ (x_1 : Cf), b (x • x_1) * (fderiv ℝ b (x • x_1)) v * (f x_1 * (fderiv ℝ f x_1) v)) + x * x * ∫ (x_1 : Cf), (fderiv ℝ b (x • x_1)) v ^ 2 * f x_1 ^ 2) l (nhds (∫ (x : Cf), (fderiv ℝ f x) v ^ 2))
    refine z.congr fun t => (((((p.cp (fun x : Cf => t • x)).im J).h.add (((q.cp (fun x : Cf => t • x)).im K).h.m (2*t))).add (((r.cp (fun x : Cf => t • x)).im I).h.m (t*t))).c (fun x => ?_) rfl).e.symm
    --> t : ℝ;  x : Cf
    --> ⊢ b (t • x) ^ 2 * (fderiv ℝ f x) v ^ 2 + 2 * t * (b (t • x) * (fderiv ℝ b (t • x)) v * (f x * (fderiv ℝ f x) v)) + t * t * ((fderiv ℝ b (t • x)) v ^ 2 * f x ^ 2) = (fderiv ℝ (g t) x) v ^ 2
    have d : HasFDerivAt (g t) _ x := ((B.df _).hasFDerivAt.comp x ((hasFDerivAt_id x).const_smul t)).mul (h.differentiable (by simp) x).hasFDerivAt
    --> d : HasFDerivAt (g t) ((b ∘ (t • id)) x • fderiv ℝ f x + f x • fderiv ℝ b ((t • id) x) ∘SL (t • ContinuousLinearMap.id ℝ Cf)) x
    rw [d.fderiv]; simp; /-> ⊢ … = (b (t • x) * (fderiv ℝ f x) v + f x * (t * (fderiv ℝ b (t • x)) v)) ^ 2 -/ ring
  constructor
  --> ⊢ ∃ g, Sy.IsState g
  · obtain ⟨t,n,p⟩ := (ne.and (M.eventually_const_lt N)).exists; /-> t : ℝ;  n : t ≠ 0;  p : 0 < ∫ (x : Cf), g t x ^ 2 -/ exact (vari F (T t n) (Q t)).2 p
  --> ⊢ (Sy.groundEnergy - EN) * ∫ (x : Cf), f x ^ 2 ≤ (0.500176 * ∑ i, ∑ k, ∫ (x : Cf), (fderiv ℝ f x) (Pi.single i (ek k)) ^ 2) + En (KK 3) (KK 1) f
  have E : Filter.Tendsto (fun t => En (KK 3) (KK 1) (g t)) l (nhds (En (KK 3) (KK 1) f)) := tendsto_finset_sum _ fun i _ => (tendsto_finset_sum _ fun j _ => V ((kbc F 3).cp (fun x : Cf => ‖x i-x j‖))).sub (tendsto_finset_sum _ fun n _ => (V ((kbc F 1).cp (fun x : Cf => ‖x i-pt (nR n)‖))).const_mul _)
  refine le_of_tendsto_of_tendsto (M.const_mul _) (((tendsto_finset_sum _ fun i _ => tendsto_finset_sum _ fun k _ => D _ (J i k)).const_mul _).add E) (ne.mono fun t n => ?_)
  --> t : ℝ;  n : t ≠ 0
  --> ⊢ (fun x => (Sy.groundEnergy - EN) * ∫ (x_1 : Cf), g x x_1 ^ 2) t ≤ (fun x => (0.500176 * ∑ c, ∑ c_1, ∫ (x_1 : Cf), (fderiv ℝ (g x) x_1) (Pi.single c (ek c_1)) ^ 2) + En (KK 3) (KK 1) (g x)) t
  have a := (both F (T t n)).2
  --> a : Sy.energy (g t) - EN * ∫ (x : Cf), g t x ^ 2 ≤ (0.500176 * ∑ i, ∫ (x : Cf), Gd (g t) i x) + En (KK 3) (KK 1) (g t)
  simp only [Gd,fun i => (hs univ fun k _ => ((T t n).d (Pi.single i (ek k))).s.h).e] at a
  --> a : … ≤ (0.500176 * ∑ i, ∑ i_1, ∫ (x : Cf), (fderiv ℝ (g t) x) (Pi.single i (ek i_1)) ^ 2) + En (KK 3) (KK 1) (g t)
  dsimp only; /-> ⊢ (Sy.groundEnergy - EN) * ∫ (x : Cf), g t x ^ 2 ≤ (0.500176 * ∑ c, ∑ c_1, ∫ (x : Cf), (fderiv ℝ (g t) x) (Pi.single c (ek c_1)) ^ 2) + En (KK 3) (KK 1) (g t) -/ linarith [(vari F (T t n) (Q t)).1]
end
section
lemma s44 (f : ℕ → ℝ) : ∑ p : Fin 44,f p=∑ i ∈ range 22,(f i+f (22+i)) := by rw [←sum_range,sum_add_distrib]; /-> ⊢ ∑ i ∈ range 44, f i = ∑ x ∈ range 22, f x + ∑ x ∈ range 22, f (22 + x) -/ exact sum_range_add f 22 22
lemma sperm (f : ℕ → ℝ) : ∑ i,∑ s ∈ HH,f ((s i).val%22)=HH.card*(2*∑ i ∈ range 22,f i) := by
  rw [sum_comm,←nsmul_eq_mul,←sum_const]; sc s S
  --> s : Pm;  S : s ∈ HH  ⊢ ∑ x, f (↑(s x) % 22) = 2 * ∑ i ∈ range 22, f i
  rw [Equiv.sum_comp s (fun p => f (p.val%22)),s44 (fun p => f (p%22)),mul_sum]; sc i I; /-> i : ℕ;  I : i ∈ range 22  ⊢ f (i % 22) + f ((22 + i) % 22) = 2 * f i -/ simp [Nat.mod_eq_of_lt (mr I),two_mul]
lemma upper (F : Facts) : (∃ g,Sy.IsState g) ∧ Sy.groundEnergy≤EN+946*kz 3-1936*kz 1+2*0.500176*(∑ a ∈ range nB,∑ b ∈ range nB,PP a b*bT a b)-2*(∑ a ∈ range nB,∑ b ∈ range nB,PP a b*bV a b)+E2 := by
  let u (p : Fin 44) := orb (p.val%22)
  have o (p q : Fin 44) := orth F (p.val%22) (q.val%22) (by omega) (by omega)
  --> o : ∀ (p q : Fin 44), HI volume (fun x => orb (↑p % 22) x * orb (↑q % 22) x) (if ↑p % 22 = ↑q % 22 then 1 else 0)
  have O (p q) (s : same p q) : ∫ y,u p y*u q y=if p=q then 1 else 0 := (o p q).e.trans (if_congr (by unfold same at s; omega) rfl rfl)
  have I (p q) : Integrable (fun y => u p y*u q y) := (o p q).i
  have sm (p) : ContDiff ℝ (⊤:ℕ∞) (u p) := osm _
  have Q (A : Fin 44 → Fin 44 → Space → ℝ) (I : ∀ k p q,Integrable (fun y => A k p y*A k q y)) : Integrable (fun x => Sl A x^2) := by
    simpa only [one_mul] using (slq (A:=A) fun s t => pr1 (fun k => I k (s k) (t k)) (bc 1) 0).i
  let A (i : Fin 44) (k : Fin 3) (j : Fin 44) := if j=i then fun p y => fderiv ℝ (u p) y (ek k) else u
  have J (i k j p q) : Integrable (fun y => A i k j p y*A i k j q y) := by simp only [A]; split_ifs; /-> h✝ : j = i  ⊢ Integrable (fun y => (fun p y => (fderiv ℝ (u p) y) (ek k)) p y * (fun p y => (fderiv ℝ (u p) y) (ek k)) q y) volume -/ exacts [odi F _ _ k,I p q]
  let f := Sl fun _ => u
  have D (i k x) : fderiv ℝ f x (Pi.single i (ek k))=Sl (A i k) x := sld sm ..
  have one (i) {w} (W : BC w) : ∫ x,w (x i)*f x^2=_ := sl1 O (fun _ => u) i (fun _ _ => rfl) (fun _ => I) W
  --> one : ∀ (i : Fin 44) {w : Space → ℝ}, BC w → ∫ (x : Cf), w (x i) * f x ^ 2 = ∑ s ∈ HH, ∫ (y : Space), w y * (u (s i) y * u (s i) y)
  have N : ∫ x,f x^2=HH.card := by simpa [fun p => O p p Iff.rfl] using one 0 (bc 1)
  have p : (0:ℝ)<HH.card := Nat.cast_pos.2 (card_pos.2 ⟨1,mh.2 fun _ => Iff.rfl⟩)
  have fi : Integrable (fun x => f x^2) := Q _ fun _ => I
  obtain ⟨e,c⟩ := cut F (f:=f) (sls sm) (slp u) fi (fun i k => by simp only [D]; exact Q _ (J i k)) (by rwa [N])
  --> e : ∃ g, Sy.IsState g
  --> c : (Sy.groundEnergy - EN) * ∫ (x : Cf), f x ^ 2 ≤ (0.500176 * ∑ i, ∑ k, ∫ (x : Cf), (fderiv ℝ f x) (Pi.single i (ek k)) ^ 2) + En (KK 3) (KK 1) f
  refine ⟨e,le_of_mul_le_mul_left ?_ p⟩
  --> ⊢ ↑(#HH) * Sy.groundEnergy ≤ ↑(#HH) * (… + E2)
  have a : ∑ i,∑ k,∫ x,fderiv ℝ f x (Pi.single i (ek k))^2=HH.card*(2*∑ a ∈ range nB,∑ b ∈ range nB,PP a b*bT a b) := by
    rw [←okin F,←sperm]; sc i hi; rw [sum_comm]; sc k K
    --> i : Fin 44;  hi : i ∈ univ;  k : Fin 3;  K : k ∈ univ
    --> ⊢ … = ∑ x ∈ HH, ∫ (x_1 : Space), (fderiv ℝ (orb (↑(x i) % 22)) x_1) (ek k) * (fderiv ℝ (orb (↑(x i) % 22)) x_1) (ek k)
    simpa only [D,one_mul,A,if_true,u] using sl1 O (A i k) i (fun _ n => if_neg n) (J i k) (bc 1)
  have b : ∑ i,∑ n ∈ range 13,nZ n*∫ x,KK 1 ‖x i-pt (nR n)‖*f x^2=HH.card*(2*(968*kz 1+∑ a ∈ range nB,∑ b ∈ range nB,PP a b*bV a b)) := by
    rw [←onuc F,←sperm]; sc i hi; rw [sum_comm]; sc n hn
    --> i : Fin 44;  hi : i ∈ univ;  n : ℕ;  hn : n ∈ range 13
    --> ⊢ … = ∑ x ∈ HH, nZ n * ∫ (x_1 : Space), KK 1 ‖x_1 - pt (nR n)‖ * (orb (↑(x i) % 22) x_1 * orb (↑(x i) % 22) x_1)
    rw [one i ((kbc F 1).cp (fun y : Space => ‖y-pt (nR n)‖)),mul_sum]
  have t : ∑ p,∑ q,TT we u p q=2*E2 := by
    let g (p q : ℕ) := W4 we (orb (p%22)) (orb (p%22)) (orb (q%22)) (orb (q%22))-if (p<22 ↔ q<22) then W4 we (orb (p%22)) (orb (q%22)) (orb (q%22)) (orb (p%22)) else 0
    change ∑ p : Fin 44,∑ q : Fin 44,g p q=_
    --> ⊢ ∑ p, ∑ q, g ↑p ↑q = 2 * E2
    rw [s44 (fun p => ∑ q : Fin 44,g p q),←oee F,mul_sum]; sc i hi
    --> i : ℕ;  hi : i ∈ range 22
    --> ⊢ ∑ q, g i ↑q + ∑ q, g (22 + i) ↑q = 2 * ∑ j ∈ range 22, (2 * W4 we (orb i) (orb i) (orb j) (orb j) - W4 we (orb i) (orb j) (orb j) (orb i))
    rw [s44,s44,←sum_add_distrib,mul_sum]; sc j hj
    --> j : ℕ;  hj : j ∈ range 22  ⊢ g i j + g i (22 + j) + (g (22 + i) j + g (22 + i) (22 + j)) = 2 * …
    simp [g,mr hi,mr hj,Nat.mod_eq_of_lt (mr hi),Nat.mod_eq_of_lt (mr hj)]; /-> ⊢ … - … + W4 we (orb i) (orb i) (orb j) (orb j) + (W4 we (orb i) (orb i) (orb j) (orb j) + (W4 we (orb i) (orb i) (orb j) (orb j) - W4 we (orb i) (orb j) (orb j) (orb i))) = 2 * (2 * W4 we (orb i) (orb i) (orb j) (orb j) - W4 we (orb i) (orb j) (orb j) (orb i)) -/ ring
  have d : ∑ i,∑ j ∈ Iio i,∫ x,KK 3 ‖x i-x j‖*f x^2=∑ s ∈ HH,∑ i,∑ j ∈ Iio i,(TT we u (s i) (s j)+kz 3) := by
    rw [sum_comm (s:=HH)]; sc i hi; rw [sum_comm (s:=HH)]; sc j hj
    --> i : Fin 44;  hi : i ∈ univ;  j : Fin 44;  hj : j ∈ Iio i
    --> ⊢ ∫ (x : Cf), KK 3 ‖x i - x j‖ * f x ^ 2 = ∑ x ∈ HH, (TT we u (x i) (x j) + kz 3)
    refine (((((web F).cp (fun x : Cf => (x i,x j))).im fi).h.add (fi.h.m (kz 3))).c (fun x => by simp only [we]; ring) ?_).e
    --> ⊢ (∫ (x : Cf), we (x i, x j) * f x ^ 2) + kz 3 * ∫ (x : Cf), f x ^ 2 = ∑ x ∈ HH, (TT we u (x i) (x j) + kz 3)
    rw [sum_add_distrib,N]; /-> ⊢ (∫ (x : Cf), we (x i, x j) * f x ^ 2) + kz 3 * ↑(#HH) = ∑ x ∈ HH, TT we u (x i) (x j) + ∑ x ∈ HH, kz 3 -/ exact congrArg₂ _ (sl2 O I (web F) (mem_Iio.1 hj).ne) (by simp [mul_comm])
  simp only [sum_add_distrib,cnt,tts (w:=we) (fun p => by simp [we,norm_sub_rev]),t] at d
  --> d : ∑ i, ∑ j < i, ∫ (x : Cf), KK 3 ‖x i - x j‖ * f x ^ 2 = ∑ x ∈ HH, 2 * E2 / 2 + ∑ x ∈ HH, 946 * kz 3
  simp only [sum_const,nsmul_eq_mul] at d
  --> d : ∑ i, ∑ j < i, ∫ (x : Cf), KK 3 ‖x i - x j‖ * f x ^ 2 = ↑(#HH) * (2 * E2 / 2) + ↑(#HH) * (946 * kz 3)
  rw [En,sum_sub_distrib,a,b,d,N] at c; /-> c : (Sy.groundEnergy - EN) * ↑(#HH) ≤ 0.500176 * (↑(#HH) * (2 * ∑ a ∈ range nB, ∑ b ∈ range nB, PP a b * bT a b)) + (↑(#HH) * (2 * E2 / 2) + ↑(#HH) * (946 * kz 3) - ↑(#HH) * (2 * (968 * kz 1 + ∑ a ∈ range nB, ∑ b ∈ range nB, PP a b * bV a b))) -/ linarith
lemma lowb (F : Facts) : LB≤Sy.groundEnergy :=
  le_csInf (Set.Nonempty.image _ (upper F).1) (by rintro _ ⟨g,G,rfl⟩; /-> g : (Fin 44 → Space) → ℝ;  G : g ∈ {ψ | Sy.IsState ψ}  ⊢ LB ≤ Sy.energy g -/ exact lower F G)
end
lemma e2le (F : Facts) {t u d : ℝ} (T : 0≤ t) (U : t≤ u) (D : d≤0) : 0≤ e2 u d ∧ e2 u d≤ e2 t 0 := by
  have V := T.trans U
  --> V : 0 ≤ u
  unfold e2 e1
  --> ⊢ 0 ≤ ∑ j ∈ range (kn 3), kw 3 j * (Real.exp (ks 3 j * d / (1 + ks 3 j * u)) / ((1 + ks 3 j * u) * √(1 + ks 3 j * u))) ∧ ∑ j ∈ range (kn 3), kw 3 j * (Real.exp (ks 3 j * d / (1 + ks 3 j * u)) / ((1 + ks 3 j * u) * √(1 + ks 3 j * u))) ≤ ∑ j ∈ range (kn 3), kw 3 j * (Real.exp (ks 3 j * 0 / (1 + ks 3 j * t)) / ((1 + ks 3 j * t) * √(1 + ks 3 j * t)))
  refine ⟨sum_nonneg fun j J => ?_,sum_le_sum fun j J => ?_⟩ <;> obtain ⟨w,k⟩ := f0 F 3 (by omega) j (mr J)
  --> j : ℕ;  J : j ∈ range (kn 3);  w : 0 ≤ kw 3 j;  k : 0 < ks 3 j
  --> ⊢ 0 ≤ kw 3 j * (Real.exp (ks 3 j * d / (1 + ks 3 j * u)) / ((1 + ks 3 j * u) * √(1 + ks 3 j * u)))
  · positivity
  --> j : ℕ;  J : j ∈ range (kn 3);  w : 0 ≤ kw 3 j;  k : 0 < ks 3 j
  --> ⊢ kw 3 j * (Real.exp (ks 3 j * d / (1 + ks 3 j * u)) / ((1 + ks 3 j * u) * √(1 + ks 3 j * u))) ≤ kw 3 j * (Real.exp (ks 3 j * 0 / (1 + ks 3 j * t)) / ((1 + ks 3 j * t) * √(1 + ks 3 j * t)))
  · simp only [mul_zero,zero_div]
    --> ⊢ … ≤ kw 3 j * (Real.exp 0 / …)
    gcongr
    --> ⊢ ks 3 j * d / (1 + ks 3 j * u) ≤ 0
    exact div_nonpos_of_nonpos_of_nonneg (by nlinarith) (by positivity)
lemma E23 (F : Facts) : E2≤ E3 := by
  have S (a n) (f g : ℕ → ℝ) (h : ∀ b,b < n → f b≤ g b) : ∑ b ∈ range n,wt a b*f b≤∑ b ∈ range n,wt a b*g b :=
    sum_le_sum fun b B => mul_le_mul_of_nonneg_left (h b (mr B)) (by unfold wt; /-> a n : ℕ;  f g : ℕ → ℝ;  h : ∀ b < n, f b ≤ g b;  b : ℕ;  B : b ∈ range n  ⊢ 0 ≤ ↑(if a = b then 1 else 2) -/ split_ifs <;> norm_num)
  unfold E2 E3
  --> ⊢ ∑ a ∈ range nB, ∑ c ∈ range (a + 1), wt a c * ∑ b ∈ range (a + 1), wt a b * ∑ d ∈ range (c + 1), wt c d * ((2 * PP a b * PP c d - (PP a c * PP b d + PP a d * PP b c) / 2) * eri a b c d) ≤ ∑ a ∈ range nB, ∑ c ∈ range (a + 1), wt a c * ∑ b ∈ range (a + 1), wt a b * ∑ d ∈ range (c + 1), wt c d * scr ((2 * PP a b * PP c d - (PP a c * PP b d + PP a d * PP b c) / 2) * (bS a b * bS c d)) a b c d
  refine sum_le_sum fun a A => S _ _ _ _ fun c C => S _ _ _ _ fun b B => S _ _ _ _ fun d D => ?_
  --> a : ℕ;  A : a ∈ range nB;  c : ℕ;  C : c < a + 1;  b : ℕ;  B : b < a + 1;  d : ℕ;  D : d < c + 1
  --> ⊢ … * eri a b c d ≤ …
  have A := mr A
  --> A : a < nB
  have p : 0≤ bI a b := (one_div_pos.2 (bp F A (by omega))).le
  have q : 0≤ bI c d := (one_div_pos.2 (bp F (by omega) (by omega))).le
  have n : -(∑ k ∈ range 3,(bM a b k-bM c d k)^2)≤0 := neg_nonpos.2 (by positivity)
  have u := e2le F p (le_add_of_nonneg_right q) n
  --> u : 0 ≤ e2 (bI a b + bI c d) (-∑ k ∈ range 3, (bM a b k - bM c d k) ^ 2) ∧ e2 (bI a b + bI c d) (-∑ k ∈ range 3, (bM a b k - bM c d k) ^ 2) ≤ e2 (bI a b) 0
  have v := e2le F q (le_add_of_nonneg_left p) n
  --> v : 0 ≤ e2 (bI a b + bI c d) (-∑ k ∈ range 3, (bM a b k - bM c d k) ^ 2) ∧ e2 (bI a b + bI c d) (-∑ k ∈ range 3, (bM a b k - bM c d k) ^ 2) ≤ e2 (bI c d) 0
  unfold eri scr
  rw [←mul_assoc]
  split_ifs
  --> h✝ : |(2 * PP a b * PP c d - (PP a c * PP b d + PP a d * PP b c) / 2) * (bS a b * bS c d)| * min (ebd a b) (ebd c d) < 2e-7
  --> ⊢ … * (bS a b * bS c d) * e2 (bI a b + bI c d) (-∑ k ∈ range 3, (bM a b k - bM c d k) ^ 2) ≤ max 0 … * min (ebd a b) (ebd c d)
  · exact mul_le_mul (le_max_right _ _) (le_min u.2 v.2) u.1 (le_max_left _ _)
  --> h✝ : ¬|(2 * PP a b * PP c d - (PP a c * PP b d + PP a d * PP b c) / 2) * (bS a b * bS c d)| * min (ebd a b) (ebd c d) < 2e-7
  --> ⊢ … * (bS a b * bS c d) * e2 (bI a b + bI c d) (-∑ k ∈ range 3, (bM a b k - bM c d k) ^ 2) ≤ … * (bS a b * bS c d) * e2 (bI a b + bI c d) (-∑ k ∈ range 3, (bM a b k - bM c d k) ^ 2)
  · exact le_rfl
theorem main : Facts → Claim (-280.3062) ∧ ¬Claim (-219.7415) := fun F => ⟨(f12 F).trans (lowb F), not_le.2 ((upper F).2.trans_lt (by linarith [f15 F,E23 F]))⟩
```
